# One negative kaon, one antiproton and three deuterons: contact: bounds proved in Lean

## Problem

I want rigorous lower and upper bounds on the contact density, the mean of δ³(r) in bohr⁻³, where r is the separation of the antiproton and any one deuteron, in the ground state of one negative kaon, one antiproton and three deuterons. The Hamiltonian is the nonrelativistic Coulomb one for point charges, with no other interaction. All the particles move, and the Lean file below gives their masses in electron masses. Each deuteron is a boson of spin 1. Any total spin is allowed: the file shares identical particles evenly among their spin projections, which loses no energy level.

## Result

The exact value is between 0 and 517000000.01.

## The claim in Lean 4

```lean
import Mathlib

open MeasureTheory

abbrev Space := EuclideanSpace ℝ (Fin 3)

/-- `N` quantum particles: their masses, their potential energy, and a condition on their wave function. -/
structure Particles (N : ℕ) where
  mass : Fin N → ℝ
  potential : (Fin N → Space) → ℝ
  Allowed : ((Fin N → Space) → ℝ) → Prop

def Particles.IsState {N : ℕ} (S : Particles N) (ψ : (Fin N → Space) → ℝ) : Prop :=
  ContDiff ℝ (⊤ : ℕ∞) ψ ∧ HasCompactSupport ψ ∧ S.Allowed ψ ∧ ∫ x, ψ x ^ 2 = 1

noncomputable def kinetic {N : ℕ} (mass : Fin N → ℝ) (ψ : (Fin N → Space) → ℝ)
    (x : Fin N → Space) : ℝ :=
  ∑ i, ∑ k, fderiv ℝ ψ x (Pi.single i (EuclideanSpace.single k 1)) ^ 2 / (2 * mass i)

noncomputable def Particles.energy {N : ℕ} (S : Particles N) (ψ : (Fin N → Space) → ℝ) : ℝ :=
  ∫ x, (kinetic S.mass ψ x + S.potential x * ψ x ^ 2)

noncomputable def Particles.groundEnergy {N : ℕ} (S : Particles N) : ℝ :=
  sInf (S.energy '' {ψ | S.IsState ψ})

/-- The Pauli principle for electrons, of which the first `up` have spin up and the rest spin down. -/
def Pauli {N : ℕ} (up : ℕ) (ψ : (Fin N → Space) → ℝ) : Prop :=
  ∀ i j : Fin N, i ≠ j → (i.val < up ↔ j.val < up) → ∀ x, ψ (x ∘ Equiv.swap i j) = -ψ x

/-- The Coulomb energy of electrons at `x`, among nuclei given as (charge, position). -/
noncomputable def coulomb {N : ℕ} (nuclei : List (ℝ × Space)) (x : Fin N → Space) : ℝ :=
  ∑ i, ((∑ j ∈ Finset.Iio i, 1 / ‖x i - x j‖) - (nuclei.map fun n => n.1 / ‖x i - n.2‖).sum)

/-- The Coulomb repulsion of the nuclei, with each pair counted once. -/
noncomputable def nuclearRepulsion : List (ℝ × Space) → ℝ
  | [] => 0
  | n :: rest => (rest.map fun m => n.1 * m.1 / ‖n.2 - m.2‖).sum + nuclearRepulsion rest

/-- `N` electrons, `up` of them with spin up, among fixed nuclei. -/
noncomputable def molecule (N up : ℕ) (nuclei : List (ℝ × Space)) : Particles N where
  mass _ := 1
  potential x := coulomb nuclei x + nuclearRepulsion nuclei
  Allowed := Pauli up

/-- The same particles, with a further condition on their wave function. -/
def Particles.restrict {N : ℕ} (S : Particles N) (P : ((Fin N → Space) → ℝ) → Prop) : Particles N :=
  { S with Allowed := fun ψ => S.Allowed ψ ∧ P ψ }

/-- The same particles, with `V` added to their potential energy. -/
def Particles.perturb {N : ℕ} (S : Particles N) (V : (Fin N → Space) → ℝ) : Particles N :=
  { S with potential := fun x => S.potential x + V x }

/-- The energy levels, by the min-max principle. They are counted from 0, with multiplicity. -/
noncomputable def Particles.level {N : ℕ} (S : Particles N) (k : ℕ) : ℝ :=
  sInf {E | ∃ ψ : Fin (k + 1) → (Fin N → Space) → ℝ, ∀ c : Fin (k + 1) → ℝ, ∑ a, c a ^ 2 = 1 →
    S.IsState (∑ a, c a • ψ a) ∧ S.energy (∑ a, c a • ψ a) ≤ E}

noncomputable def mean {N : ℕ} (f ψ : (Fin N → Space) → ℝ) : ℝ :=
  ∫ x, f x * ψ x ^ 2

/-- The value of `A` in the ground state, or its least value if there are several: the lower limit of
`A ψ` as the energy of `ψ` tends to the lowest. -/
noncomputable def Particles.groundValue {N : ℕ} (S : Particles N) (A : ((Fin N → Space) → ℝ) → ℝ) : ℝ :=
  sSup {a | ∃ ε > 0, ∀ ψ, S.IsState ψ → S.energy ψ ≤ S.groundEnergy + ε → a ≤ A ψ}

/-- Moving point charges, among any fixed nuclei. Particles with the same label are identical and have
the same spin projection. They are bosons if that label is in `bosons`, and otherwise fermions. -/
noncomputable def moving (N : ℕ) (mass charge : Fin N → ℝ) (label : Fin N → ℕ) (bosons : List ℕ)
    (fixed : List (ℝ × Space)) : Particles N where
  mass := mass
  potential x := (∑ i, ((∑ j ∈ Finset.Iio i, charge i * charge j / ‖x i - x j‖) +
    (fixed.map fun n => charge i * n.1 / ‖x i - n.2‖).sum)) + nuclearRepulsion fixed
  Allowed ψ := ∀ i j, i ≠ j → label i = label j →
    ∀ x, ψ (x ∘ Equiv.swap i j) = if label i ∈ bosons then ψ x else -ψ x

/-- The mean of δ³(xᵢ - xⱼ) in the ground state, as the limit of ever narrower normalised Gaussians. -/
noncomputable def Particles.pairContact {N : ℕ} (S : Particles N) (i j : Fin N) : ℝ :=
  Filter.limsup (fun a : ℝ => S.groundValue (mean fun x =>
    Real.sqrt (a / Real.pi) ^ 3 * Real.exp (-a * ‖x i - x j‖ ^ 2))) Filter.atTop

noncomputable def particles : Particles 5 :=
  moving 5
    (mass := ![966.1, 1836.15267, 3670.48297, 3670.48297, 3670.48297])
    (charge := ![-1, -1, 1, 1, 1])
    (label := ![0, 1, 2, 3, 4])
    (bosons := []) (fixed := [])

noncomputable def quantity : ℝ :=
  particles.pairContact 1 4

def Claim (bound : ℝ) : Prop :=
  bound ≤ quantity
```

No numerical facts are assumed, so `Facts` below is just `True`.

## Proof

Comments that start with `-->` or `/->` are Lean's own output: what is new in the first goal and its hypotheses before the next tactic, apart from very long entries. In them, … is a subterm that hasn't changed since that goal or hypothesis was last shown.

```lean
-- Left out here: 848 repetitive declarations (Config, unit, unitOf, …, lapOf_of_distances).
section
namespace Z
abbrev P := List ℚ
noncomputable def ev : P → ℝ → ℝ
 | [], _ => 0
 | c::l, y => c+y*ev l y
def ad : P → P → P
 | [], q => q
 | a::p, [] => a::p
 | a::p, b::q => (a+b)::ad p q
def sm (c:ℚ) : P → P
 | [] => []
 | a::p => (c*a)::sm c p
def ml : P → P → P
 | [], _ => []
 | a::p, q => ad (sm a q) (0::ml p q)
def sb (p q:P) := ad p (sm (-1) q)
def de : P → P
 | [] => []
 | _::p => ad p (0::de p)
infixl:65 " +. " => ad
infixl:65 " -. " => sb
infixl:70 " *. " => ml
@[simp] theorem ev_ad (p q y) : ev (ad p q) y=ev p y+ev q y := by
 induction p generalizing q with
 | nil => simp [ad,ev]
 | cons a p h => cases q <;> simp [ad,ev,h]; ring
@[simp] theorem ev_sm (c p y) : ev (sm c p) y=c*ev p y := by
 induction p <;> simp [sm,ev, *]; ring
@[simp] theorem ev_ml (p q y) : ev (ml p q) y=ev p y*ev q y := by
 induction p <;> simp [ml,ev, *]; ring
@[simp] theorem ev_sb (p q y) : ev (sb p q) y=ev p y-ev q y := by simp [sb]; /-> ⊢ ev p y + -ev q y = ev p y - ev q y -/ ring
theorem ev_de (p y) : HasDerivAt (ev p) (ev (de p) y) y := by
 induction p with
 | nil => exact hasDerivAt_const y (0:ℝ)
 | cons a p h => exact (((hasDerivAt_id' y).fun_mul h).const_add (a:ℝ)).congr_deriv (by simp [de,ev])
@[fun_prop] theorem ev_cont (p) : Continuous (ev p) := continuous_iff_continuousAt.2 fun y => (ev_de p y).continuousAt
noncomputable def ho : List ℤ → ℝ → ℝ → ℝ
 | [],_,_ => 0
 | c::l,a,b => c*b^l.length+a*ho l a b
def st (c:ℤ) : List ℤ → List ℤ
 | [] => [c]
 | d::l => (c+d)::st d l
def sh : List ℤ → List ℤ
 | [] => []
 | c::l => st c (sh l)
theorem st_l (c l) : (st c l).length=l.length+1 := by induction l generalizing c <;> simp [st, *]
theorem sh_l (l) : (sh l).length=l.length := by induction l <;> simp [sh,st_l, *]
theorem ho_st (c l a b) : ho (st c l) a b=c*b^l.length+(a+b)*ho l a b := by
 induction l generalizing c <;> simp [st,ho,st_l, *]; /-> tail_ih✝ : ∀ (c : ℤ), ho (st c tail✝) a b = ↑c * b ^ tail✝.length + (a + b) * ho tail✝ a b  ⊢ (↑c + ↑head✝) * b ^ (tail✝.length + 1) + a * (↑head✝ * b ^ tail✝.length + (a + b) * ho tail✝ a b) = ↑c * b ^ (tail✝.length + 1) + (a + b) * (↑head✝ * b ^ tail✝.length + a * ho tail✝ a b) -/ ring
theorem ho_sh (l a b) : ho (sh l) a b=ho l (a+b) b := by induction l <;> simp [sh,ho,ho_st,sh_l, *]
theorem ho_ap (l) (c:ℤ) (a b) : ho (l++[c]) a b=b*ho l a b+c*a^l.length := by
 induction l <;> simp [ho, *]; /-> tail_ih✝ : ho (tail✝ ++ [c]) a b = b * ho tail✝ a b + ↑c * a ^ tail✝.length  ⊢ ↑head✝ * b ^ (tail✝.length + 1) + a * (b * ho tail✝ a b + ↑c * a ^ tail✝.length) = b * (↑head✝ * b ^ tail✝.length + a * ho tail✝ a b) + ↑c * a ^ (tail✝.length + 1) -/ ring
theorem ho_rev (l:List ℤ) (a b) : ho l.reverse a b=ho l b a := by
 induction l <;> simp [ho,ho_ap, *]; /-> head✝ : ℤ;  tail_ih✝ : ho tail✝.reverse a b = ho tail✝ b a  ⊢ b * ho tail✝ b a + ↑head✝ * a ^ tail✝.length = ↑head✝ * a ^ tail✝.length + b * ho tail✝ b a -/ ring
def vin : ℕ → List ℤ → Bool
 | 0,_ => false
 | n+1,l => l.all (0 ≤ ·) || (vin n (sh l) && vin n (sh l.reverse))
theorem vin_ok (n l) (h:vin n l=true) (a b:ℝ) (ha:0≤a) (hb:0≤b) : 0≤ho l a b := by
 induction n generalizing l a b with
 --> h : vin 0 l = true
 | zero => simp [vin] at h
 | succ n ih =>
  --> ih : ∀ (l : List ℤ), vin n l = true → ∀ (a b : ℝ), 0 ≤ a → 0 ≤ b → 0 ≤ ho l a b
  --> h : vin (n + 1) l = true
  simp only [vin,Bool.or_eq_true,Bool.and_eq_true] at h
  --> h : (l.all fun x => decide (0 ≤ x)) = true ∨ vin n (sh l) = true ∧ vin n (sh l.reverse) = true
  rcases h with h|⟨h,k⟩
  --> h : (l.all fun x => decide (0 ≤ x)) = true
  · induction l with
    --> h : ([].all fun x => decide (0 ≤ x)) = true  ⊢ 0 ≤ ho [] a b
    | nil => simp [ho]
    | cons c l i =>
      --> c : ℤ;  i : (l.all fun x => decide (0 ≤ x)) = true → 0 ≤ ho l a b
      --> h : ((c :: l).all fun x => decide (0 ≤ x)) = true  ⊢ 0 ≤ ho (c :: l) a b
      simp only [List.all_cons,Bool.and_eq_true,decide_eq_true_eq] at h
      --> h : 0 ≤ c ∧ (l.all fun x => decide (0 ≤ x)) = true
      have := i h.2; have := h.1; unfold ho; /-> this✝ : 0 ≤ ho l a b;  this : 0 ≤ c  ⊢ 0 ≤ ↑c * b ^ l.length + a * ho l a b -/ positivity
  --> h : vin n (sh l) = true;  k : vin n (sh l.reverse) = true
  · rcases le_total b a with e|e
    --> e : b ≤ a
    · simpa [ho_sh] using ih _ h (a-b) b (by linarith) hb
    --> e : a ≤ b
    · simpa [ho_sh,ho_rev] using ih _ k (b-a) a (by linarith) ha
def fl (p:P) : List ℤ := p.map fun c => ⌊c*1000000000000000000000000⌋
abbrev Pos (p:P) : Prop := vin 150 (sh (fl p).reverse)=true
theorem pos_ok {p} (h:Pos p) {y:ℝ} (a:0≤y) (b:y≤1) : 0≤ev p y := by
 have k := vin_ok _ _ h (1-y) y (by linarith) a
 --> k : 0 ≤ ho (sh (fl p).reverse) (1 - y) y
 simp only [ho_sh,ho_rev,sub_add_cancel] at k
 --> k : 0 ≤ ho (fl p) y 1
 have : ∀ p, ho (fl p) y 1≤ev p y*1000000000000000000000000 := by
  intro p
  --> h : Pos p✝;  k : 0 ≤ ho (fl p✝) y 1
  induction p with
  --> h : Pos p;  k : 0 ≤ ho (fl p) y 1  ⊢ ho (fl []) y 1 ≤ ev [] y * 1000000000000000000000000
  | nil => simp [fl,ho,ev]
  | cons c p i =>
   --> c : ℚ;  p : List ℚ;  i : ho (fl p) y 1 ≤ ev p y * 1000000000000000000000000
   --> ⊢ ho (fl (c :: p)) y 1 ≤ ev (c :: p) y * 1000000000000000000000000
   have : ((⌊c*1000000000000000000000000⌋:ℤ):ℝ)≤c*1000000000000000000000000 := by exact_mod_cast Int.floor_le (c*1000000000000000000000000)
   simp only [fl,List.map_cons,ho,ev,one_pow] at i ⊢
   --> i : ho (List.map (fun c => ⌊c * 1000000000000000000000000⌋) p) y 1 ≤ ev p y * 1000000000000000000000000
   --> ⊢ ↑⌊c * 1000000000000000000000000⌋ * 1 + y * ho (List.map (fun c => ⌊c * 1000000000000000000000000⌋) p) y 1 ≤ (↑c + y * ev p y) * 1000000000000000000000000
   nlinarith
 linarith [this p]
def af (a b:ℚ) : P → P
 | [] => []
 | c::p => let q:=af a b p; ad (sm a q) (c::sm b q)
theorem ev_af (a b p y) : ev (af a b p) y=ev p (a+b*y) := by induction p <;> simp [af,ev, *]; /-> tail✝ : List ℚ;  tail_ih✝ : ev (af a b tail✝) y = ev tail✝ (↑a + ↑b * y)  ⊢ ↑a * ev tail✝ (↑a + ↑b * y) + (↑head✝ + y * (↑b * ev tail✝ (↑a + ↑b * y))) = ↑head✝ + (↑a + ↑b * y) * ev tail✝ (↑a + ↑b * y) -/ ring
abbrev On (a b:ℚ) (p:P) : Prop := a<b ∧ Pos (af a (b-a) p)
theorem on_ok {a b p} (h:On a b p) {y:ℝ} (l:a≤y) (u:y≤b) : 0≤ev p y := by
 have d : (0:ℝ)<b-a := sub_pos.2 (by exact_mod_cast h.1)
 have := pos_ok h.2 (y:=(y-a)/(b-a)) (div_nonneg (by linarith) d.le) ((div_le_one d).2 (by linarith))
 --> this : 0 ≤ ev (af a (b - a) p) ((y - ↑a) / (↑b - ↑a))
 simpa [ev_af,mul_div_cancel₀ _ d.ne'] using this
open QM
theorem slow_ev {f:Space→ℝ} (p) (m:Measurable f) (h:∀ x, |f x|≤1) : Slow fun x => ev p (f x) := by
 obtain ⟨C,c⟩ := (isCompact_Icc (a:=(-1:ℝ)) (b:=1)).exists_bound_of_continuousOn (ev_cont p).continuousOn
 --> C : ℝ;  c : ∀ x ∈ Set.Icc (-1) 1, ‖ev p x‖ ≤ C
 exact .of_bounded ((ev_cont p).measurable.comp m) C fun x => c _ (abs_le.1 (h x))
end Z
end

-- Module Tw
section
noncomputable section
namespace Z
open QM
def nn (a:Space) (k:Fin 3) (x:Space) : ℝ := (x-a) k/‖x-a‖
@[fun_prop] theorem nn_slow (a k) : Slow (nn a k) := .of_bounded (by unfold nn; fun_prop) 1 fun x => by
 --> ⊢ |nn a k x| ≤ 1
 rw [nn,abs_div, abs_norm]
 --> ⊢ |(x - a).ofLp k| / ‖x - a‖ ≤ 1
 exact div_le_one_of_le₀ (PiLp.norm_apply_le (x - a) k) (norm_nonneg _)
theorem line_r {a x:Space} {k} {t:ℝ} (h:x+t•unit k≠a) : HasDerivAt (fun t:ℝ => ‖x+t•unit k-a‖) (nn a k (x+t•unit k)) t := by
 have p := norm_sub_pos_iff.2 h
 --> p : 0 < ‖x + t • unit k - a‖
 have := ((((hasDerivAt_id' t).smul_const (unit k)).const_add x).sub_const a).norm_sq.sqrt (by positivity)
 --> this : HasDerivAt (fun y => √(‖x + y • unit k - a‖ ^ 2)) (2 * inner ℝ (x + t • unit k - a) (1 • unit k) / (2 * √(‖x + t • unit k - a‖ ^ 2))) t
 simp only [Real.sqrt_sq (norm_nonneg _),one_smul] at this
 --> this : HasDerivAt (fun y => ‖x + y • unit k - a‖) (2 * inner ℝ (x + t • unit k - a) (unit k) / (2 * ‖x + t • unit k - a‖)) t
 refine this.congr_deriv ?_
 --> ⊢ 2 * inner ℝ (x + t • unit k - a) (unit k) / (2 * ‖x + t • unit k - a‖) = nn a k (x + t • unit k)
 unfold nn
 --> ⊢ … = (x + t • unit k - a).ofLp k / ‖x + t • unit k - a‖
 generalize x+t•unit k-a=y
 --> y : Space  ⊢ 2 * inner ℝ y (unit k) / (2 * ‖y‖) = y.ofLp k / ‖y‖
 simp [unit,EuclideanSpace.inner_single_right]; /-> ⊢ 2 * y.ofLp k / (2 * ‖y‖) = y.ofLp k / ‖y‖ -/ ring
theorem line_n {a x:Space} {k} {t:ℝ} (h:x+t•unit k≠a) : HasDerivAt (fun t:ℝ => nn a k (x+t•unit k)) ((1-nn a k (x+t•unit k)^2)/‖x+t•unit k-a‖) t := by
 have p := norm_sub_pos_iff.2 h
 --> p : 0 < ‖x + t • unit k - a‖
 have : HasDerivAt (fun t:ℝ => (x+t•unit k-a) k) 1 t := by simpa [unit] using (hasDerivAt_id' t).const_add (x k)
 refine (this.fun_div (line_r h) p.ne').congr_deriv ?_
 --> ⊢ (1 * ‖x + t • unit k - a‖ - (x + t • unit k - a).ofLp k * nn a k (x + t • unit k)) / ‖x + t • unit k - a‖ ^ 2 = (1 - nn a k (x + t • unit k) ^ 2) / ‖x + t • unit k - a‖
 unfold nn; /-> ⊢ (1 * ‖x + t • unit k - a‖ - (x + t • unit k - a).ofLp k * ((x + t • unit k - a).ofLp k / ‖x + t • unit k - a‖)) / ‖x + t • unit k - a‖ ^ 2 = (1 - ((x + t • unit k - a).ofLp k / ‖x + t • unit k - a‖) ^ 2) / ‖x + t • unit k - a‖ -/ field_simp
theorem wd (a b:Space) (s:ℝ) (A A':ℝ→ℝ) (d:∀ x, HasDerivAt A (A' (‖x-a‖+s*‖x-b‖)) (‖x-a‖+s*‖x-b‖))
 (h:Slow fun x => A (‖x-a‖+s*‖x-b‖)) (h':Slow fun x => A' (‖x-a‖+s*‖x-b‖)) (k) :
 WeakDeriv (unit k) (fun x => A (‖x-a‖+s*‖x-b‖)*(nn a k x+s*nn b k x))
 fun x => A' (‖x-a‖+s*‖x-b‖)*(nn a k x+s*nn b k x)^2+((1-nn a k x^2)/‖x-a‖+s*((1-nn b k x^2)/‖x-b‖))*A (‖x-a‖+s*‖x-b‖) := by
 refine .of_lines (h.mul (by fun_prop)).weight ((h'.mul (by fun_prop)).weight.add (Weight.mul_slow (by fun_prop) h)) ?_
 filter_upwards [ae_line_misses (.id ℝ Space) Function.surjective_id a (unit k),ae_line_misses (.id ℝ Space) Function.surjective_id b (unit k)] with x p q
 --> x : Space;  p : ∀ (t : ℝ), (ContinuousLinearMap.id ℝ Space) (x + t • unit k) ≠ a
 --> q : ∀ (t : ℝ), (ContinuousLinearMap.id ℝ Space) (x + t • unit k) ≠ b  ⊢ (long)
 have K {f g:ℝ→ℝ} (h:∀ t, HasDerivAt f (g t) t) : Continuous f ∧ {t | ¬HasDerivAt f (g t) t}.Countable :=
  ⟨continuous_iff_continuousAt.2 fun t => (h t).continuousAt,by simp [h]⟩
 refine K fun t => ?_
 --> t : ℝ  ⊢ (long)
 refine (((d _).comp t ((line_r (p t)).fun_add ((line_r (q t)).const_mul s))).fun_mul ((line_n (p t)).fun_add ((line_n (q t)).const_mul s))).congr_deriv ?_
 simp only [Function.comp]; ring
theorem nn_dot (a b x:Space) : ∑ k, nn a k x*nn b k x=(‖x-a‖^2+‖x-b‖^2-‖a-b‖^2)/(2*‖x-a‖*‖x-b‖) := by
 simp only [EuclideanSpace.real_norm_sq_eq,Fin.sum_univ_three,nn,PiLp.sub_apply]; ring
theorem nn_sq {a x:Space} (h:x≠a) : ∑ k, nn a k x^2=1 := by
 have p := norm_sub_pos_iff.2 h
 --> p : 0 < ‖x - a‖
 simp only [sq,nn_dot]; simp; field_simp; /-> ⊢ 1 + 1 = 2 -/ ring
def Two (q z k:ℝ) : Prop := ∀ a b:Space, a≠b → ∀ u, Test u →
 ∫ x, (z/‖a-b‖*(1/‖x-a‖+q/‖x-b‖)-k/‖a-b‖^2)*u x^2 ≤ ∫ x, gradSq u x
theorem two {q z k:ℝ} (L:ℝ) (A A' B B':ℝ→ℝ) (dA:∀ x, HasDerivAt A (A' x) x) (dB:∀ x, HasDerivAt B (B' x) x)
 (cA':Continuous A') (cB':Continuous B')
 (hA:∀ x, 0≤x → x≤1 → 0≤(1-x^2)*(-x^2*A' x-A x^2)+2*x*A x-z*(1+q)/2*x+k/4-L*x^2)
 (hB:∀ x, -1≤x → x≤1 → 0≤(1-x^2)*(B' x-B x^2)-2*x*B x+z*(1-q)/2*x-k/4*x^2+L) : Two q z k := by
 intro a b ab u hu
 --> a b : Space;  ab : a ≠ b;  u : Space → ℝ;  hu : Test u
 --> ⊢ ∫ (x : Space), (z / ‖a - b‖ * (1 / ‖x - a‖ + q / ‖x - b‖) - k / ‖a - b‖ ^ 2) * u x ^ 2 ≤ ∫ (x : Space), gradSq u x
 have R0 := norm_sub_pos_iff.2 ab
 --> R0 : 0 < ‖a - b‖
 have t1 (x) : ‖a-b‖≤‖x-a‖+1*‖x-b‖ := by simpa [dist_eq_norm] using dist_triangle_left a b x
 have t2 (x) : |‖x-a‖+ -1*‖x-b‖|≤‖a-b‖ := by
  simpa [norm_sub_rev b a,← sub_eq_add_neg] using abs_norm_sub_norm_le (x-a) (x-b)
 have dot := nn_dot a b
 --> dot : ∀ (x : Space), ∑ k, nn a k x * nn b k x = (‖x - a‖ ^ 2 + ‖x - b‖ ^ 2 - ‖a - b‖ ^ 2) / (2 * ‖x - a‖ * ‖x - b‖)
 generalize ‖a-b‖=R at *
 --> R : ℝ;  R0 : 0 < R;  t1 : ∀ (x : Space), R ≤ ‖x - a‖ + 1 * ‖x - b‖
 --> t2 : ∀ (x : Space), |‖x - a‖ + -1 * ‖x - b‖| ≤ R
 --> dot : ∀ (x : Space), ∑ k, nn a k x * nn b k x = (‖x - a‖ ^ 2 + ‖x - b‖ ^ 2 - R ^ 2) / (2 * ‖x - a‖ * ‖x - b‖)
 --> ⊢ ∫ (x : Space), (z / R * (1 / ‖x - a‖ + q / ‖x - b‖) - k / R ^ 2) * u x ^ 2 ≤ ∫ (x : Space), gradSq u x
 have s0 (x) := R0.trans_le (t1 x)
 --> s0 : ∀ (x : Space), 0 < ‖x - a‖ + 1 * ‖x - b‖
 have b1 (x) : |R/(‖x-a‖+1*‖x-b‖)|≤1 := by rw [abs_of_nonneg (by positivity),div_le_one (s0 x)]; /-> ⊢ R ≤ ‖x - a‖ + 1 * ‖x - b‖ -/ exact t1 x
 have b2 (x) : |(‖x-a‖+ -1*‖x-b‖)/R|≤1 := by rw [abs_div,abs_of_pos R0,div_le_one R0]; /-> ⊢ |‖x - a‖ + -1 * ‖x - b‖| ≤ R -/ exact t2 x
 have sl {f:Space→ℝ} (h:∀ x, |f x|≤1) (m:Measurable f) (p:ℝ→ℝ) (c:Continuous p) : Slow fun x => p (f x) := by
  obtain ⟨C,d⟩ := (isCompact_Icc (a:=(-1:ℝ)) (b:=1)).exists_bound_of_continuousOn c.continuousOn
  --> C : ℝ;  d : ∀ x ∈ Set.Icc (-1) 1, ‖p x‖ ≤ C
  exact .of_bounded (c.measurable.comp m) C fun x => d _ (abs_le.1 (h x))
 have cA : Continuous A := continuous_iff_continuousAt.2 fun t => (dA t).continuousAt
 have cB : Continuous B := continuous_iff_continuousAt.2 fun t => (dB t).continuousAt
 have w1 := wd a b 1 (fun s => A (R/s)/R) (fun s => -(R/s)^2*A' (R/s)/R^2)
  (fun x => (((dA _).comp _ ((hasDerivAt_const _ R).fun_div (hasDerivAt_id' _) (s0 x).ne')).div_const R).congr_deriv (by field_simp; /-> x : Space  ⊢ A' (R / (‖x - a‖ + ‖x - b‖)) * ((‖x - a‖ + ‖x - b‖) * 0 - R) / (‖x - a‖ + ‖x - b‖) ^ 2 = -(R * A' (R / (‖x - a‖ + ‖x - b‖)) / (‖x - a‖ + ‖x - b‖) ^ 2) -/ ring))
  (sl b1 (by fun_prop) (fun x => A x/R) (by fun_prop)) (sl b1 (by fun_prop) (fun x => -x^2*A' x/R^2) (by fun_prop))
 --> w1 : ∀ (k : Fin 3), WeakDeriv (unit k) (fun x => A (R / (‖x - a‖ + 1 * ‖x - b‖)) / R * (nn a k x + 1 * nn b k x)) fun x => -(R / (‖x - a‖ + 1 * ‖x - b‖)) ^ 2 * A' (R / (‖x - a‖ + 1 * ‖x - b‖)) / R ^ 2 * (nn a k x + 1 * nn b k x) ^ 2 + ((1 - nn a k x ^ 2) / ‖x - a‖ + 1 * ((1 - nn b k x ^ 2) / ‖x - b‖)) * (A (R / (‖x - a‖ + 1 * ‖x - b‖)) / R)
 have w2 := wd a b (-1) (fun s => B (s/R)/R) (fun s => B' (s/R)/R^2)
  (fun x => (((dB _).comp _ ((hasDerivAt_id' _).div_const R)).div_const R).congr_deriv (by ring))
  (sl b2 (by fun_prop) (fun x => B x/R) (by fun_prop)) (sl b2 (by fun_prop) (fun x => B' x/R^2) (by fun_prop))
 --> w2 : ∀ (k : Fin 3), WeakDeriv (unit k) (fun x => B ((‖x - a‖ + -1 * ‖x - b‖) / R) / R * (nn a k x + -1 * nn b k x)) fun x => B' ((‖x - a‖ + -1 * ‖x - b‖) / R) / R ^ 2 * (nn a k x + -1 * nn b k x) ^ 2 + ((1 - nn a k x ^ 2) / ‖x - a‖ + -1 * ((1 - nn b k x ^ 2) / ‖x - b‖)) * (B ((‖x - a‖ + -1 * ‖x - b‖) / R) / R)
 refine (barta (w:=fun _ _ => 1) hu (fun k => (w1 k).add (w2 k)) (fun _ => by fun_prop) (by fun_prop) ?_).trans (by simp [gradSq])
 filter_upwards [volume.ae_ne a,volume.ae_ne b] with x xa xb
 --> x : Space;  xa : x ≠ a;  xb : x ≠ b  ⊢ (long)
 refine ⟨by simp,?_⟩
 have i := hA _ (by positivity) (abs_le.1 (b1 x)).2
 --> i : 0 ≤ (1 - (R / (‖x - a‖ + 1 * ‖x - b‖)) ^ 2) * (-(R / (‖x - a‖ + 1 * ‖x - b‖)) ^ 2 * A' (R / (‖x - a‖ + 1 * ‖x - b‖)) - A (R / (‖x - a‖ + 1 * ‖x - b‖)) ^ 2) + 2 * (R / (‖x - a‖ + 1 * ‖x - b‖)) * A (R / (‖x - a‖ + 1 * ‖x - b‖)) - z * (1 + q) / 2 * (R / (‖x - a‖ + 1 * ‖x - b‖)) + k / 4 - L * (R / (‖x - a‖ + 1 * ‖x - b‖)) ^ 2
 --> ⊢ (long)
 have j := hB _ (abs_le.1 (b2 x)).1 (abs_le.1 (b2 x)).2
 --> j : 0 ≤ (1 - ((‖x - a‖ + -1 * ‖x - b‖) / R) ^ 2) * (B' ((‖x - a‖ + -1 * ‖x - b‖) / R) - B ((‖x - a‖ + -1 * ‖x - b‖) / R) ^ 2) - 2 * ((‖x - a‖ + -1 * ‖x - b‖) / R) * B ((‖x - a‖ + -1 * ‖x - b‖) / R) + z * (1 - q) / 2 * ((‖x - a‖ + -1 * ‖x - b‖) / R) - k / 4 * ((‖x - a‖ + -1 * ‖x - b‖) / R) ^ 2 + L
 --> ⊢ (long)
 have p := norm_sub_pos_iff.2 xa
 --> p : 0 < ‖x - a‖  ⊢ (long)
 have p' := norm_sub_pos_iff.2 xb
 --> p' : 0 < ‖x - b‖  ⊢ (long)
 have e1 := nn_sq xa; have e2 := nn_sq xb; have e3 := dot x
 --> e1 : ∑ k, nn a k x ^ 2 = 1;  e2 : ∑ k, nn b k x ^ 2 = 1
 --> e3 : ∑ k, nn a k x * nn b k x = (‖x - a‖ ^ 2 + ‖x - b‖ ^ 2 - R ^ 2) / (2 * ‖x - a‖ * ‖x - b‖)
 --> ⊢ (long)
 generalize ‖x-a‖=r at *
 --> r : ℝ
 --> i : 0 ≤ (1 - (R / (r + 1 * ‖x - b‖)) ^ 2) * (-(R / (r + 1 * ‖x - b‖)) ^ 2 * A' (R / (r + 1 * ‖x - b‖)) - A (R / (r + 1 * ‖x - b‖)) ^ 2) + 2 * (R / (r + 1 * ‖x - b‖)) * A (R / (r + 1 * ‖x - b‖)) - z * (1 + q) / 2 * (R / (r + 1 * ‖x - b‖)) + k / 4 - L * (R / (r + 1 * ‖x - b‖)) ^ 2
 --> j : 0 ≤ (1 - ((r + -1 * ‖x - b‖) / R) ^ 2) * (B' ((r + -1 * ‖x - b‖) / R) - B ((r + -1 * ‖x - b‖) / R) ^ 2) - 2 * ((r + -1 * ‖x - b‖) / R) * B ((r + -1 * ‖x - b‖) / R) + z * (1 - q) / 2 * ((r + -1 * ‖x - b‖) / R) - k / 4 * ((r + -1 * ‖x - b‖) / R) ^ 2 + L
 --> p : 0 < r;  e3 : ∑ k, nn a k x * nn b k x = (r ^ 2 + ‖x - b‖ ^ 2 - R ^ 2) / (2 * r * ‖x - b‖)
 --> ⊢ (long)
 generalize ‖x-b‖=s at *
 --> s : ℝ;  p' : 0 < s
 --> i : 0 ≤ (1 - (R / (r + 1 * s)) ^ 2) * (-(R / (r + 1 * s)) ^ 2 * A' (R / (r + 1 * s)) - A (R / (r + 1 * s)) ^ 2) + 2 * (R / (r + 1 * s)) * A (R / (r + 1 * s)) - z * (1 + q) / 2 * (R / (r + 1 * s)) + k / 4 - L * (R / (r + 1 * s)) ^ 2
 --> j : 0 ≤ (1 - ((r + -1 * s) / R) ^ 2) * (B' ((r + -1 * s) / R) - B ((r + -1 * s) / R) ^ 2) - 2 * ((r + -1 * s) / R) * B ((r + -1 * s) / R) + z * (1 - q) / 2 * ((r + -1 * s) / R) - k / 4 * ((r + -1 * s) / R) ^ 2 + L
 --> e3 : ∑ k, nn a k x * nn b k x = (r ^ 2 + s ^ 2 - R ^ 2) / (2 * r * s)  ⊢ (long)
 generalize A (R/(r+1*s))=f at *
 --> f : ℝ
 --> i : 0 ≤ (1 - (R / (r + 1 * s)) ^ 2) * (… - f ^ 2) + 2 * (R / (r + 1 * s)) * f - z * (1 + q) / 2 * (R / (r + 1 * s)) + k / 4 - L * (R / (r + 1 * s)) ^ 2
 --> ⊢ (long)
 generalize A' (R/(r+1*s))=f' at *
 --> f' : ℝ
 --> i : 0 ≤ (1 - (R / (r + 1 * s)) ^ 2) * (-(R / (r + 1 * s)) ^ 2 * f' - f ^ 2) + 2 * (R / (r + 1 * s)) * f - z * (1 + q) / 2 * (R / (r + 1 * s)) + k / 4 - L * (R / (r + 1 * s)) ^ 2
 --> ⊢ (long)
 generalize B ((r+ -1*s)/R)=g at *
 --> g : ℝ
 --> j : 0 ≤ (1 - ((r + -1 * s) / R) ^ 2) * (B' ((r + -1 * s) / R) - g ^ 2) - 2 * ((r + -1 * s) / R) * g + … - k / 4 * ((r + -1 * s) / R) ^ 2 + L
 --> ⊢ z / R * (1 / r + q / s) - k / R ^ 2 ≤ ∑ k, (-(R / (r + 1 * s)) ^ 2 * f' / R ^ 2 * (nn a k x + 1 * nn b k x) ^ 2 + ((1 - nn a k x ^ 2) / r + 1 * ((1 - nn b k x ^ 2) / s)) * (f / R) + (B' ((r + -1 * s) / R) / R ^ 2 * (nn a k x + -1 * nn b k x) ^ 2 + ((1 - nn a k x ^ 2) / r + -1 * ((1 - nn b k x ^ 2) / s)) * (g / R)) - (f / R * (nn a k x + 1 * nn b k x) + g / R * (nn a k x + -1 * nn b k x)) ^ 2 / 1)
 generalize B' ((r+ -1*s)/R)=g' at *
 --> g' : ℝ
 --> j : 0 ≤ (1 - ((r + -1 * s) / R) ^ 2) * (g' - g ^ 2) - 2 * ((r + -1 * s) / R) * g + … - k / 4 * ((r + -1 * s) / R) ^ 2 + L
 --> ⊢ z / R * (1 / r + q / s) - k / R ^ 2 ≤ ∑ k, (… + (g' / R ^ 2 * (nn a k x + -1 * nn b k x) ^ 2 + …) - …)
 have K (f f' g g':ℝ) : ∑ k, (f'*(nn a k x+1*nn b k x)^2+((1-nn a k x^2)/r+1*((1-nn b k x^2)/s))*f+(g'*(nn a k x+ -1*nn b k x)^2+((1-nn a k x^2)/r+ -1*((1-nn b k x^2)/s))*g)-(f*(nn a k x+1*nn b k x)+g*(nn a k x+ -1*nn b k x))^2/1) =
   (f'+g'-(f+g)^2-(f+g)/r)*(∑ k, nn a k x^2)+(f'+g'-(f-g)^2-(f-g)/s)*(∑ k, nn b k x^2)+2*(f'-g'-f^2+g^2)*(∑ k, nn a k x*nn b k x)+3*(f+g)/r+3*(f-g)/s := by
  simp only [Fin.sum_univ_three]; ring
 rw [K,e1,e2,e3,← sub_nonneg]
 refine (div_nonneg (add_nonneg (mul_nonneg i (sq_nonneg ((r+s)/R))) j) (mul_pos p p').le).trans_eq ?_
 simp only [one_mul]; field_simp; ring
theorem twoQ (q z k L:ℚ) (A B:P) (h:Pos ([1,0,-1] *. ([0,0,-1] *. de A -. A *. A) +. [0,2] *. A +. [k/4,-z*(1+q)/2,-L]) ∧
 On (-1) 1 ([1,0,-1] *. (de B -. B *. B) -. [0,2] *. B +. [L,z*(1-q)/2,-k/4])) : Two q z k := by
 refine two L _ _ _ _ (ev_de A) (ev_de B) (ev_cont _) (ev_cont _) (fun x a b => ?_) fun x a b => ?_
 --> x : ℝ;  a : 0 ≤ x;  b : x ≤ 1
 --> ⊢ 0 ≤ (1 - x ^ 2) * (-x ^ 2 * ev (de A) x - ev A x ^ 2) + 2 * x * ev A x - ↑z * (1 + ↑q) / 2 * x + ↑k / 4 - ↑L * x ^ 2
 · refine (pos_ok h.1 a b).trans_eq ?_; simp [ev]; /-> ⊢ (1 + -(x * x)) * (-(x * x * ev (de A) x) - ev A x * ev A x) + x * 2 * ev A x + (↑k / 4 + x * (-(↑z * (1 + ↑q)) / 2 + -(x * ↑L))) = (1 - x ^ 2) * (-(x ^ 2 * ev (de A) x) - ev A x ^ 2) + 2 * x * ev A x - ↑z * (1 + ↑q) / 2 * x + ↑k / 4 - ↑L * x ^ 2 -/ ring
 --> x : ℝ;  a : -1 ≤ x;  b : x ≤ 1
 --> ⊢ 0 ≤ (1 - x ^ 2) * (ev (de B) x - ev B x ^ 2) - 2 * x * ev B x + ↑z * (1 - ↑q) / 2 * x - ↑k / 4 * x ^ 2 + ↑L
 · refine (on_ok h.2 (y:=x) (by simpa) (by simpa)).trans_eq ?_; simp [ev]; /-> ⊢ (1 + -(x * x)) * (ev (de B) x - ev B x * ev B x) - x * 2 * ev B x + (↑L + x * (↑z * (1 - ↑q) / 2 + x * (-↑k / 4))) = … -/ ring
def Bd (q α e R:ℝ) : Prop := ∀ b:Space, ‖b‖=R → ∀ u, Test u → ∫ x, (1/‖x‖+q/‖x-b‖-e)*u x^2 ≤ α*∫ x, gradSq u x
theorem Two.bd {q z k α e R:ℝ} (h:Two q z k) (r:0<R) (z0:0<z) (a:R≤α*z) (c:k≤e*z*R) : Bd q α e R := by
 intro b hb u hu
 --> b : Space;  hb : ‖b‖ = R;  u : Space → ℝ;  hu : Test u
 --> ⊢ ∫ (x : Space), (1 / ‖x‖ + q / ‖x - b‖ - e) * u x ^ 2 ≤ α * ∫ (x : Space), gradSq u x
 have t := h 0 b (by rintro rfl; simp at hb; linarith) u hu
 --> t : ∫ (x : Space), (z / ‖0 - b‖ * (1 / ‖x - 0‖ + q / ‖x - b‖) - k / ‖0 - b‖ ^ 2) * u x ^ 2 ≤ ∫ (x : Space), gradSq u x
 simp only [zero_sub,norm_neg,hb,sub_zero] at t
 --> t : ∫ (x : Space), (z / R * (1 / ‖x‖ + q / ‖x - b‖) - k / R ^ 2) * u x ^ 2 ≤ ∫ (x : Space), gradSq u x
 refine le_trans ?_ ((mul_le_mul_of_nonneg_left t (div_pos r z0).le).trans (mul_le_mul_of_nonneg_right ((div_le_iff₀ z0).2 a) (integral_nonneg fun x => by unfold gradSq; /-> x : Space  ⊢ 0 x ≤ ∑ k, pd (unit k) u x ^ 2 -/ positivity)))
 --> ⊢ … ≤ R / z * ∫ (x : Space), (z / R * (1 / ‖x‖ + q / ‖x - b‖) - k / R ^ 2) * u x ^ 2
 rw [← integral_const_mul]
 --> ⊢ … ≤ ∫ (a : Space), R / z * ((z / R * (1 / ‖a‖ + q / ‖a - b‖) - k / R ^ 2) * u a ^ 2)
 refine integral_mono (by fun_prop) (by fun_prop) fun x => ?_
 --> x : Space
 --> ⊢ (1 / ‖x‖ + q / ‖x - b‖ - e) * u x ^ 2 ≤ R / z * ((z / R * (1 / ‖x‖ + q / ‖x - b‖) - k / R ^ 2) * u x ^ 2)
 have : k/(z*R)≤e := by rw [div_le_iff₀ (by positivity)]; /-> ⊢ k ≤ e * (z * R) -/ linarith
 calc _ ≤ (1/‖x‖+q/‖x-b‖-k/(z*R))*u x^2 := by gcongr
  _ = _ := by beta_reduce; generalize 1/‖x‖+q/‖x-b‖=w; /-> w : ℝ  ⊢ (w - k / (z * R)) * u x ^ 2 = R / z * ((z / R * w - k / R ^ 2) * u x ^ 2) -/ field_simp
def HH (hi:ℚ) : Prop := ∀ α z:ℝ, 0<α → 0<z → z≤hi → Bd 1 α (1/(α*z)+0.305/α) (α*z)
theorem Two.hh {z k t α:ℝ} (h:Two 1 z k) (a:0<α) (t0:0<t) (l:t≤z) (c:k≤z*(1+0.305*t)) : Bd 1 α (1/(α*t)+0.305/α) (α*t) :=
 h.bd (by positivity) (by linarith) (by gcongr) (c.trans_eq (by field_simp))
theorem hh0 : HH (7/5) := by
 intro α z a p h
 --> α z : ℝ;  a : 0 < α;  p : 0 < z;  h : z ≤ ↑(7 / 5)  ⊢ Bd 1 α (1 / (α * z) + 0.305 / α) (α * z)
 push_cast at h
 --> h : z ≤ 7 / 5
 refine (two (z:=z) (k:=z^2) (z^2/4) _ _ _ _ (fun x => hasDerivAt_const x (z/2)) (fun x => hasDerivAt_const x 0) continuous_const continuous_const (fun x _ _ => by nlinarith) fun x _ _ => ?_).hh a p le_rfl (by nlinarith)
 --> x : ℝ;  x✝¹ : -1 ≤ x;  x✝ : x ≤ 1
 --> ⊢ 0 ≤ (1 - x ^ 2) * (0 - 0 ^ 2) - 2 * x * 0 + z * (1 - 1) / 2 * x - z ^ 2 / 4 * x ^ 2 + z ^ 2 / 4
 nlinarith [mul_nonneg (sq_nonneg z) (show 0≤1-x^2 by nlinarith)]
theorem HH.step {l z k:ℚ} (h:HH l) (t:Two (1:ℚ) z k) (c:k≤z*(1+305/1000*l)) : HH z := by
 intro α s a p u
 --> α s : ℝ;  a : 0 < α;  p : 0 < s;  u : s ≤ ↑z  ⊢ Bd 1 α (1 / (α * s) + 0.305 / α) (α * s)
 rcases le_total s l with e|e
 --> e : s ≤ ↑l
 · exact h α s a p e
 --> e : ↑l ≤ s
 rw [Rat.cast_one] at t
 --> t : Two 1 ↑z ↑k
 rify at c
 --> c : ↑k ≤ ↑z * (1 + 305 / 1000 * ↑l)
 exact t.hh a p u (by nlinarith)
def Mol : Prop := ∀ α R:ℝ, 0<α → 0<R → Bd 1 α (1/R+0.305/α) R
theorem HH.all {l} (h:HH l) (c:40≤l) : Mol := by
 intro α R a r
 --> α R : ℝ;  a : 0 < α;  r : 0 < R  ⊢ Bd 1 α (1 / R + 0.305 / α) R
 obtain ⟨z,p,rfl⟩ : ∃ z, 0<z ∧ R=α*z := ⟨R/α,by positivity,by field_simp⟩
 --> ⊢ Bd 1 α (1 / (α * z) + 0.305 / α) (α * z)
 rcases le_total z l with e|e
 --> e : z ≤ ↑l
 · exact h α z a p e
 --> e : ↑l ≤ z
 rify at c
 --> c : 40 ≤ ↑l
 have zz : 0≤z*(z-40) := by nlinarith
 refine (two (z:=z) (k:=z*(1+0.305*z)) (z*(1+0.305*z)/4-0.46*z) _ _ _ _ (fun x => hasDerivAt_const x (0.27*z)) (fun x => (hasDerivAt_id' x).const_mul (-z/4)) continuous_const continuous_const (fun x i j => ?_) fun x i j => ?_).hh a p le_rfl le_rfl
 --> x : ℝ;  i : 0 ≤ x;  j : x ≤ 1
 --> ⊢ 0 ≤ (1 - x ^ 2) * (-x ^ 2 * 0 - (0.27 * z) ^ 2) + 2 * x * (0.27 * z) - z * (1 + 1) / 2 * x + z * (1 + 0.305 * z) / 4 - (z * (1 + 0.305 * z) / 4 - 0.46 * z) * x ^ 2
 · have w : 0≤1-x^2 := by nlinarith
   linarith [mul_nonneg (sq_nonneg z) w,mul_nonneg p.le w,mul_nonneg p.le (sq_nonneg (1-x))]
 --> x : ℝ;  i : -1 ≤ x;  j : x ≤ 1
 --> ⊢ 0 ≤ (1 - x ^ 2) * (-z / 4 * 1 - (-z / 4 * x) ^ 2) - 2 * x * (-z / 4 * x) + z * (1 - 1) / 2 * x - z * (1 + 0.305 * z) / 4 * x ^ 2 + (z * (1 + 0.305 * z) / 4 - 0.46 * z)
 · have w : 0≤1-x^2 := by nlinarith
   linarith [mul_nonneg zz w,mul_nonneg p.le w,sq_nonneg (z*(1-x^2))]
def Y (r:ℝ) : ℝ := 1000*r/(1+1000*r)
theorem Y0 {r:ℝ} (h:0≤r) : 0≤Y r := by unfold Y; /-> ⊢ 0 ≤ 1000 * r / (1 + 1000 * r) -/ positivity
theorem Y1 {r:ℝ} (h:0≤r) : Y r≤1 := by unfold Y; /-> ⊢ 1000 * r / (1 + 1000 * r) ≤ 1 -/ rw [div_le_one] <;> linarith
def Dip (α e l h:ℚ) : Prop := ∀ R:ℝ, 0<R → l≤Y R → Y R≤h → Bd (-1) α e R
theorem dip {z k:ℚ} (t:Two (-1:ℚ) z k) (α e l h:ℚ) (c:0<z ∧ 0≤e ∧ h<1 ∧ l<1 ∧ h≤1000*α*z*(1-h) ∧ k*1000*(1-l)≤e*z*l) : Dip α e l h := by
 intro R r i j
 --> R : ℝ;  r : 0 < R;  i : ↑l ≤ Y R;  j : Y R ≤ ↑h  ⊢ Bd (-1) (↑α) (↑e) R
 rify at c
 --> c : 0 < ↑z ∧ 0 ≤ ↑e ∧ ↑h < 1 ∧ ↑l < 1 ∧ ↑h ≤ 1000 * ↑α * ↑z * (1 - ↑h) ∧ ↑k * 1000 * (1 - ↑l) ≤ ↑e * ↑z * ↑l
 push_cast at t
 --> t : Two (-1) ↑z ↑k
 obtain ⟨a,b,c,d,f,g⟩ := c
 --> a : 0 < ↑z;  b : 0 ≤ ↑e;  c : ↑h < 1;  d : ↑l < 1;  f : ↑h ≤ 1000 * ↑α * ↑z * (1 - ↑h)
 --> g : ↑k * 1000 * (1 - ↑l) ≤ ↑e * ↑z * ↑l
 rw [Y,le_div_iff₀ (by positivity)] at i
 --> i : ↑l * (1 + 1000 * R) ≤ 1000 * R
 rw [Y,div_le_iff₀ (by positivity)] at j
 --> j : 1000 * R ≤ ↑h * (1 + 1000 * R)
 refine t.bd r a (le_of_mul_le_mul_right ?_ (sub_pos.2 c)) (le_of_mul_le_mul_right ?_ (sub_pos.2 d))
 --> ⊢ R * (1 - ↑h) ≤ ↑α * ↑z * (1 - ↑h)
 · linarith
 --> ⊢ ↑k * (1 - ↑l) ≤ ↑e * ↑z * R * (1 - ↑l)
 · linarith [mul_le_mul_of_nonneg_left i (mul_nonneg b a.le)]
theorem dipH (α e l h:ℚ) (c:0<α ∧ 1≤4*α*e) : Dip α e l h := by
 intro R r _ _
 --> R : ℝ;  r : 0 < R;  a✝¹ : ↑l ≤ Y R;  a✝ : Y R ≤ ↑h  ⊢ Bd (-1) (↑α) (↑e) R
 rify at c
 --> c : 0 < ↑α ∧ 1 ≤ 4 * ↑α * ↑e
 obtain ⟨a,c⟩ := c
 --> a : 0 < ↑α;  c : 1 ≤ 4 * ↑α * ↑e
 intro b _ u hu
 --> b : Space;  a✝ : ‖b‖ = R;  u : Space → ℝ;  hu : Test u
 --> ⊢ ∫ (x : Space), (1 / ‖x‖ + -1 / ‖x - b‖ - ↑e) * u x ^ 2 ≤ ↑α * ∫ (x : Space), gradSq u x
 have t := mul_le_mul_of_nonneg_left (coulomb_le hu 0 (1/(2*α))) a.le
 --> t : ↑α * (2 * (1 / (2 * ↑α)) * ∫ (x : Space), 1 / ‖x - 0‖ * u x ^ 2) ≤ ↑α * ((∫ (x : Space), gradSq u x) + (1 / (2 * ↑α)) ^ 2 * ∫ (x : Space), u x ^ 2)
 simp only [sub_zero,mul_add,← mul_assoc] at t
 --> t : ↑α * 2 * (1 / (2 * ↑α)) * ∫ (x : Space), 1 / ‖x‖ * u x ^ 2 ≤ (↑α * ∫ (x : Space), gradSq u x) + ↑α * (1 / (2 * ↑α)) ^ 2 * ∫ (x : Space), u x ^ 2
 rw [show (α:ℝ)*2*(1/(2*α))=1 by field_simp] at t
 --> t : 1 * ∫ (x : Space), 1 / ‖x‖ * u x ^ 2 ≤ …
 have k : (α:ℝ)*(1/(2*α))^2≤e := by field_simp; /-> ⊢ 1 ≤ ↑α * 2 ^ 2 * ↑e -/ linarith
 have n : 0≤∫ x, u x^2 := by positivity
 have : ∫ x, (1/‖x‖+ -1/‖x-b‖-e)*u x^2 ≤ ∫ x, 1/‖x‖*u x^2-e*u x^2 :=
  integral_mono (by fun_prop) (by fun_prop) fun x => by
   --> x : Space  ⊢ (1 / ‖x‖ + -1 / ‖x - b‖ - ↑e) * u x ^ 2 ≤ 1 / ‖x‖ * u x ^ 2 - ↑e * u x ^ 2
   have : 0≤u x^2/‖x-b‖ := by positivity
   beta_reduce; linear_combination this
 rw [integral_sub (by fun_prop) (by fun_prop),integral_const_mul] at this
 --> this : … ≤ (∫ (a : Space), 1 / ‖a‖ * u a ^ 2) - ↑e * ∫ (a : Space), u a ^ 2
 linarith [mul_le_mul_of_nonneg_right k n]
end Z
end
end

-- Module Li
section
noncomputable section
namespace Z
open QM
abbrev C5 := Config 5
abbrev Ve := Fin 5 → ℚ
def dv (v:Ve) (u:C5→ℝ) (k:Fin 3) (x:C5) : ℝ := ∑ i, (v i:ℝ)*pd (unitOf i k) u x
def Dv (v:Ve) (u:C5→ℝ) (x:C5) : ℝ := ∑ k, dv v u k x^2
@[fun_prop] theorem dv_t (v k) {u} (h:Test u) : Test (dv v u k) := by unfold dv; /-> ⊢ Test fun x => ∑ i, ↑(v i) * pd (unitOf i k) u x -/ fun_prop
@[fun_prop] theorem Dv_t (v) {u} (h:Test u) : Test (Dv v u) := by unfold Dv; /-> ⊢ Test fun x => ∑ k, dv v u k x ^ 2 -/ fun_prop
theorem Dv0 (v u x) : 0≤Dv v u x := by unfold Dv; /-> ⊢ 0 ≤ ∑ k, dv v u k x ^ 2 -/ positivity
def sl (v:Ve) (i j) (h:v i=v j+1) : Slice Space C5 :=
 ⟨.pi fun l => (v l:ℝ) • .id ℝ Space,(Slice.one i).get-(Slice.one j).get,fun y => by simp [h,add_smul]⟩
theorem sl_get {v i j} (h) (x y) : (sl v i j h).put x y i-(sl v i j h).put x y j=y := (sl v i j h).get_put x y
theorem sl_fix {v i j} (h) {a b} (e:v a=v b) (x y) : (sl v i j h).put x y a-(sl v i j h).put x y b=x a-x b := by
 simp only [Slice.put,Pi.add_apply,sl,ContinuousLinearMap.pi_apply,e]; /-> ⊢ x a + (↑(v b) • ContinuousLinearMap.id ℝ Space) (y - ((Slice.one i).get - (Slice.one j).get) x) - (x b + (↑(v b) • ContinuousLinearMap.id ℝ Space) (y - ((Slice.one i).get - (Slice.one j).get) x)) = x a - x b -/ abel
theorem sl_pd {v i j} (h) {u} (hu:Test u) (x y k) : dv v u k ((sl v i j h).put x y)=pd (unit k) (fun y => u ((sl v i j h).put x y)) y := by
 have : (sl v i j h).embed (unit k)=∑ l, (v l:ℝ) • unitOf l k := by
  funext l; /-> l : Fin 5  ⊢ (sl v i j h).embed (unit k) l = (∑ l, ↑(v l) • unitOf l k) l -/ simp [sl,unitOf,Pi.single_apply]
 rw [Slice.pd_put _ hu.differentiable,this]; /-> ⊢ dv v u k ((sl v i j h).put x y) = pd (∑ l, ↑(v l) • unitOf l k) u ((sl v i j h).put x y) -/ simp [pd,dv]
def TT (v:Ve) (i j l:Fin 5) (q α s e:ℝ) (u:C5→ℝ) (x:C5) := α*Dv v u x-(1/‖x i-x j‖+q/‖x i-x l‖-(s/‖x l-x j‖+e))*u x^2
def NN (F:C5→ℝ) := Integrable F ∧ 0≤∫ x, F x
theorem NN.add {F G} (a:NN F) (b:NN G) : NN fun x => F x+G x := ⟨a.1.add b.1,by rw [integral_add a.1 b.1]; /-> ⊢ 0 ≤ (∫ (a : C5), F a) + ∫ (a : C5), G a -/ exact add_nonneg a.2 b.2⟩
theorem NN.le {F G} (a:NN F) (b:Integrable G) (h:∀ x, F x≤G x) : NN G := ⟨b,a.2.trans (integral_mono a.1 b h)⟩
theorem NN.sl {F} (s:Slice Space C5) (i:Integrable F) (h:∀ x, 0≤∫ y, F (s.put x y)) : NN F := ⟨i,(s.fubini i).2 ▸ integral_nonneg h⟩
structure Wt (w:ℝ→ℝ) : Prop where
 m : Measurable w
 p : ∀ r, 0≤w r
 b : ∃ C, ∀ r, w r≤C
def om (w:ℝ→ℝ) (x:C5) := w ‖x 1-x 4‖
theorem Wt.slow {w} (h:Wt w) : Slow (om w) := h.b.elim fun C c => .of_bounded (h.m.comp (by fun_prop)) C fun x => (abs_of_nonneg (h.p _)).trans_le (c _)
theorem lif {w u} (W:Wt w) (hu:Test u) (v:Ve) (i j l) (q α s e) (h:v i=v j+1) (h1:v l=v j) (h2:v 1=v 4)
 (H:∀ x:C5, om w x≠0 → 0<‖x l-x j‖ → Bd q α (s/‖x l-x j‖+e) ‖x l-x j‖) (ne:l≠j) : NN fun x => om w x*TT v i j l q α s e u x := by
 have sw := W.slow
 --> sw : Slow (om w)
 have I : Integrable fun x => om w x*TT v i j l q α s e u x := by unfold TT; /-> ⊢ Integrable (fun x => om w x * (α * Dv v u x - (1 / ‖x i - x j‖ + q / ‖x i - x l‖ - (s / ‖x l - x j‖ + e)) * u x ^ 2)) volume -/ fun_prop
 refine ⟨I,(NN.sl (sl v i j h) (I.indicator (s:={x|0<‖x l-x j‖}) (measurableSet_lt (by fun_prop) (by fun_prop))) fun x => ?_).2.trans_eq (integral_congr_ae ?_)⟩
 --> x : C5
 --> ⊢ 0 ≤ ∫ (y : Space), {x | 0 < ‖x l - x j‖}.indicator (fun x => om w x * TT v i j l q α s e u x) ((sl v i j h).put x y)
 · have E (y) : (sl v i j h).put x y i-(sl v i j h).put x y l=y-(x l-x j) := by
    rw [← sub_sub_sub_cancel_right _ _ ((sl v i j h).put x y j),sl_get,sl_fix h h1]
   simp only [Set.indicator_apply,Set.mem_setOf_eq,om,TT,Dv,sl_pd h hu,sl_get,sl_fix h h1,sl_fix h h2,E]
   --> ⊢ 0 ≤ ∫ (y : Space), if 0 < ‖x l - x j‖ then w ‖x 1 - x 4‖ * (α * ∑ x_1, pd (unit x_1) (fun y => u ((sl v i j h).put x y)) y ^ 2 - (1 / ‖y‖ + q / ‖y - (x l - x j)‖ - (s / ‖x l - x j‖ + e)) * u ((sl v i j h).put x y) ^ 2) else 0
   by_cases p:0<‖x l-x j‖
   swap
   --> p : ¬0 < ‖x l - x j‖
   · simp only [p,if_false]; /-> ⊢ 0 ≤ ∫ (y : Space), 0 -/ simp
   --> p : 0 < ‖x l - x j‖
   by_cases z:w ‖x 1-x 4‖=0
   --> z : w ‖x 1 - x 4‖ = 0
   · simp [z]
   --> z : ¬w ‖x 1 - x 4‖ = 0
   simp only [p,if_true,integral_const_mul]
   --> ⊢ 0 ≤ w ‖x 1 - x 4‖ * ∫ (a : Space), α * ∑ x_1, pd (unit x_1) (fun y => u ((sl v i j h).put x y)) a ^ 2 - (1 / ‖a‖ + q / ‖a - (x l - x j)‖ - (s / ‖x l - x j‖ + e)) * u ((sl v i j h).put x a) ^ 2
   have t := (sl v i j h).test hu x
   --> t : Test fun y => u ((sl v i j h).put x y)
   have K (U) (t:Test U) : 0≤∫ y, α*gradSq U y-(1/‖y‖+q/‖y-(x l-x j)‖-(s/‖x l-x j‖+e))*U y^2 := by
    rw [integral_sub (by fun_prop) (by fun_prop),integral_const_mul]
    --> ⊢ 0 ≤ (α * ∫ (a : Space), gradSq U a) - ∫ (a : Space), (1 / ‖a‖ + q / ‖a - (x l - x j)‖ - (s / ‖x l - x j‖ + e)) * U a ^ 2
    exact sub_nonneg.2 (H x z p _ rfl U t)
   exact mul_nonneg (W.p _) (K _ t)
 --> ⊢ ({x | 0 < ‖x l - x j‖}.indicator …) =ᵐ[volume] fun x => om w x * TT v i j l q α s e u x
 · filter_upwards [ae_distinct] with x d
   --> x : C5;  d : ∀ (i j : Fin 5), i ≠ j → x i ≠ x j
   --> ⊢ {x | 0 < ‖x l - x j‖}.indicator (fun x => om w x * TT v i j l q α s e u x) x = om w x * TT v i j l q α s e u x
   exact Set.indicator_of_mem (s:={x:C5|0<‖x l-x j‖}) (norm_sub_pos_iff.2 (d l j ne)) _
def VV (x:C5) : ℝ := 1/‖x 0-x 1‖+1/‖x 3-x 2‖+1/‖x 2-x 4‖+1/‖x 3-x 4‖-(1/‖x 0-x 2‖+1/‖x 0-x 3‖+1/‖x 0-x 4‖+1/‖x 2-x 1‖+1/‖x 3-x 1‖+1/‖x 1-x 4‖)
theorem pot : particles.potential=VV := by
 funext x
 --> x : Fin 5 → Space  ⊢ particles.potential x = VV x
 simp only [particles,moving,← Finset.filter_gt_eq_Iio,Finset.sum_filter,Fin.sum_univ_five]
 simp [VV,nuclearRepulsion,norm_sub_rev]; /-> ⊢ ‖x 0 - x 1‖⁻¹ + (-1 / ‖x 0 - x 2‖ + -1 / ‖x 1 - x 2‖) + (-1 / ‖x 0 - x 3‖ + -1 / ‖x 1 - x 3‖ + ‖x 2 - x 3‖⁻¹) + (-1 / ‖x 0 - x 4‖ + -1 / ‖x 1 - x 4‖ + ‖x 2 - x 4‖⁻¹ + ‖x 3 - x 4‖⁻¹) = ‖x 0 - x 1‖⁻¹ + ‖x 2 - x 3‖⁻¹ + ‖x 2 - x 4‖⁻¹ + ‖x 3 - x 4‖⁻¹ - (‖x 0 - x 2‖⁻¹ + ‖x 0 - x 3‖⁻¹ + ‖x 0 - x 4‖⁻¹ + ‖x 1 - x 2‖⁻¹ + ‖x 1 - x 3‖⁻¹ + ‖x 1 - x 4‖⁻¹) -/ ring
@[fun_prop] theorem VV_w : Weight VV := by unfold VV; fun_prop
def im : Ve := ![1/(2*966.1),1/(2*1836.15267),1/(2*3670.48297),1/(2*3670.48297),1/(2*3670.48297)]
def KK (u:C5→ℝ) (x:C5) := ∑ i, (im i:ℝ)*gradSqOf i u x
@[fun_prop] theorem KK_t {u} (h:Test u) : Test (KK u) := by unfold KK; /-> ⊢ Test fun x => ∑ i, ↑(im i) * gradSqOf i u x -/ fun_prop
def vJ : Ve := ![0,367048297/550663564,0,0,-183615267/550663564]
def vK : Ve := ![0.9300622,-0.0699378,-0.0699378,-0.0699378,-0.0699378]
def aJ : ℚ := im 1+im 4
def ps : (n:ℕ) → (Fin n→Fin n→ℚ) → Bool
 | 0,_ => true
 | n+1,A => decide (0≤A 0 0 ∧ ∀ i:Fin n, A i.succ 0=A 0 i.succ ∧ (A 0 0=0 → A 0 i.succ=0)) && ps n fun i j => A i.succ j.succ-A 0 i.succ*A 0 j.succ/A 0 0
theorem ps_ok (n A) (h:ps n A=true) (x:Fin n→ℝ) : 0≤∑ i, ∑ j, (A i j:ℝ)*x i*x j := by
 induction n with
 --> A : Fin 0 → Fin 0 → ℚ;  h : ps 0 A = true;  x : Fin 0 → ℝ
 | zero => simp
 | succ n ih =>
  --> ih : ∀ (A : Fin n → Fin n → ℚ), ps n A = true → ∀ (x : Fin n → ℝ), 0 ≤ ∑ i, ∑ j, ↑(A i j) * x i * x j
  --> A : Fin (n + 1) → Fin (n + 1) → ℚ;  h : ps (n + 1) A = true;  x : Fin (n + 1) → ℝ
  simp only [ps,Bool.and_eq_true,decide_eq_true_eq] at h
  --> h : (0 ≤ A 0 0 ∧ ∀ (i : Fin n), A i.succ 0 = A 0 i.succ ∧ (A 0 0 = 0 → A 0 i.succ = 0)) ∧ (ps n fun i j => A i.succ j.succ - A 0 i.succ * A 0 j.succ / A 0 0) = true
  obtain ⟨⟨a,b⟩,c⟩ := h
  --> c : (ps n fun i j => A i.succ j.succ - A 0 i.succ * A 0 j.succ / A 0 0) = true;  a : 0 ≤ A 0 0
  --> b : ∀ (i : Fin n), A i.succ 0 = A 0 i.succ ∧ (A 0 0 = 0 → A 0 i.succ = 0)
  have t := ih _ c (fun i => x i.succ)
  --> t : 0 ≤ ∑ i, ∑ j, ↑(A i.succ j.succ - A 0 i.succ * A 0 j.succ / A 0 0) * x i.succ * x j.succ
  set s := ∑ i:Fin n, (A 0 i.succ:ℝ)*x i.succ with hs
  have e : s*s/A 0 0≤∑ i:Fin n, ∑ j:Fin n, (A i.succ j.succ:ℝ)*x i.succ*x j.succ := by
   rw [← sub_nonneg,hs,Finset.sum_mul_sum]
   --> ⊢ 0 ≤ … - (∑ i, ∑ j, ↑(A 0 i.succ) * x i.succ * (↑(A 0 j.succ) * x j.succ)) / ↑(A 0 0)
   simp only [Finset.sum_div,← Finset.sum_sub_distrib]
   --> ⊢ 0 ≤ ∑ x_1, ∑ x_2, (↑(A x_1.succ x_2.succ) * x x_1.succ * x x_2.succ - ↑(A 0 x_1.succ) * x x_1.succ * (↑(A 0 x_2.succ) * x x_2.succ) / ↑(A 0 0))
   exact t.trans_eq (Finset.sum_congr rfl fun i _ => Finset.sum_congr rfl fun j _ => by push_cast; /-> i : Fin n;  x✝¹ : i ∈ Finset.univ;  j : Fin n;  x✝ : j ∈ Finset.univ  ⊢ (↑(A i.succ j.succ) - ↑(A 0 i.succ) * ↑(A 0 j.succ) / ↑(A 0 0)) * x i.succ * x j.succ = ↑(A i.succ j.succ) * x i.succ * x j.succ - ↑(A 0 i.succ) * x i.succ * (↑(A 0 j.succ) * x j.succ) / ↑(A 0 0) -/ ring)
  simp only [Fin.sum_univ_succ,Finset.sum_add_distrib,(b _).1,mul_right_comm _ (x 0) (x (Fin.succ _)),← Finset.sum_mul,← hs]
  --> ⊢ 0 ≤ (↑(A 0 0) * x 0 + s) * x 0 + (s * x 0 + ∑ i, ∑ i_1, ↑(A i.succ i_1.succ) * x i.succ * x i_1.succ)
  rcases a.eq_or_lt with z|z
  --> z : 0 = A 0 0
  · have : s=0 := by simp [hs,(b _).2 z.symm]
    simpa [this,← z] using e
  --> z : 0 < A 0 0
  · have p : (0:ℝ)<A 0 0 := by exact_mod_cast z
    have : 0≤A 0 0*x 0^2+2*s*x 0+s*s/A 0 0 := (div_nonneg (sq_nonneg (A 0 0*x 0+s)) p.le).trans_eq (by field_simp; /-> ⊢ (↑(A 0 0) * x 0 + s) ^ 2 = ↑(A 0 0) * x 0 * (↑(A 0 0) * x 0 + s * 2) + s ^ 2 -/ ring)
    linarith
theorem kin (L:List (ℚ×Ve)) (h:ps 5 (fun i j => (if i=j then im i else 0)-(L.map fun a => a.1*a.2 i*a.2 j).sum)=true) (u x) : (L.map fun a => (a.1:ℝ)*Dv a.2 u x).sum≤KK u x := by
 rw [← sub_nonneg]
 --> ⊢ 0 ≤ KK u x - (List.map (fun a => ↑a.1 * Dv a.2 u x) L).sum
 refine (Finset.sum_nonneg (s:=.univ) fun k _ => ps_ok _ _ h fun i => pd (unitOf i k) u x).trans_eq ?_
 --> ⊢ ∑ i, ∑ i_1, ∑ j, ↑((if i_1 = j then im i_1 else 0) - (List.map (fun a => a.1 * a.2 i_1 * a.2 j) L).sum) * pd (unitOf i_1 i) u x * pd (unitOf j i) u x = …
 clear h
 induction L with
 --> ⊢ ∑ i, ∑ i_1, ∑ j, ↑((if i_1 = j then im i_1 else 0) - (List.map (fun a => a.1 * a.2 i_1 * a.2 j) []).sum) * pd (unitOf i_1 i) u x * pd (unitOf j i) u x = KK u x - (List.map (fun a => ↑a.1 * Dv a.2 u x) []).sum
 | nil => simp [KK,gradSqOf,Fin.sum_univ_five,Fin.sum_univ_three]; ring
 | cons a L ih =>
  --> a : ℚ × Ve
  --> ih : ∑ i, ∑ i_1, ∑ j, ↑((if i_1 = j then im i_1 else 0) - (List.map (fun a => a.1 * a.2 i_1 * a.2 j) L).sum) * pd (unitOf i_1 i) u x * pd (unitOf j i) u x = KK u x - (List.map (fun a => ↑a.1 * Dv a.2 u x) L).sum
  --> ⊢ ∑ i, ∑ i_1, ∑ j, ↑((if i_1 = j then im i_1 else 0) - (List.map (fun a => a.1 * a.2 i_1 * a.2 j) (a :: L)).sum) * pd (unitOf i_1 i) u x * pd (unitOf j i) u x = KK u x - (List.map (fun a => ↑a.1 * Dv a.2 u x) (a :: L)).sum
  simp only [List.map_cons,List.sum_cons,Rat.cast_sub,Rat.cast_add,Rat.cast_mul,sub_mul,add_mul,Finset.sum_add_distrib,Finset.sum_sub_distrib] at ih ⊢
  --> ih : ∑ x_1, ∑ x_2, ∑ x_3, ↑(if x_2 = x_3 then im x_2 else 0) * pd (unitOf x_2 x_1) u x * pd (unitOf x_3 x_1) u x - ∑ x_1, ∑ x_2, ∑ x_3, ↑(List.map (fun a => a.1 * a.2 x_2 * a.2 x_3) L).sum * pd (unitOf x_2 x_1) u x * pd (unitOf x_3 x_1) u x = …
  --> ⊢ (long)
  have : a.1*Dv a.2 u x=∑ k, ∑ i, ∑ j, (a.1:ℝ)*a.2 i*a.2 j*pd (unitOf i k) u x*pd (unitOf j k) u x := by
   simp only [Dv,dv,Fin.sum_univ_five,Fin.sum_univ_three]; ring
  linarith
def py (p:P) (x:C5) := ev p (Y ‖x 1-x 4‖)
@[fun_prop] theorem py_s (p) : Slow (py p) := by
 obtain ⟨C,d⟩ := (isCompact_Icc (a:=(0:ℝ)) (b:=1)).exists_bound_of_continuousOn (ev_cont p).continuousOn
 --> C : ℝ;  d : ∀ x ∈ Set.Icc 0 1, ‖ev p x‖ ≤ C
 exact .of_bounded ((ev_cont p).measurable.comp (by unfold Y; fun_prop)) C fun r => d _ ⟨Y0 (norm_nonneg _),Y1 (norm_nonneg _)⟩
def Good (g f:P) (l h:ℚ) := ∀ w u, Wt w → Test u → (∀ r, 0≤r → w r≠0 → l≤Y r ∧ Y r≤h) →
 NN fun x => om w x*(KK u x-aJ*Dv vJ u x+py g x*Dv vK u x+(VV x+1/‖x 1-x 4‖+py f x)*u x^2)
theorem Good.join {g f l m h} (a:Good g f l m) (b:Good g f m h) : Good g f l h := by
 intro w u W t s
 --> w : ℝ → ℝ;  u : C5 → ℝ;  W : Wt w;  t : Test u;  s : ∀ (r : ℝ), 0 ≤ r → w r ≠ 0 → ↑l ≤ Y r ∧ Y r ≤ ↑h
 --> ⊢ NN fun x => om w x * (KK u x - ↑aJ * Dv vJ u x + py g x * Dv vK u x + (VV x + 1 / ‖x 1 - x 4‖ + py f x) * u x ^ 2)
 have M : MeasurableSet {r|Y r≤ m} := measurableSet_le (by unfold Y; fun_prop) (by fun_prop)
 have K {S} (M:MeasurableSet S) : Wt (S.indicator w) := ⟨W.m.indicator M,Set.indicator_nonneg fun r _ => W.p r,W.b.imp fun C c r => (Set.indicator_le_self' (fun r _ => W.p r) r).trans (c r)⟩
 have A := a _ u (K M) t fun r p n => by
  --> r : ℝ;  p : 0 ≤ r;  n : {r | Y r ≤ ↑m}.indicator w r ≠ 0  ⊢ ↑l ≤ Y r ∧ Y r ≤ ↑m
  have := Set.indicator_apply_ne_zero.1 n
  --> this : r ∈ {r | Y r ≤ ↑m} ∩ Function.support w
  exact ⟨(s r p this.2).1,this.1⟩
 --> A : NN fun x => om ({r | Y r ≤ ↑m}.indicator w) x * (KK u x - ↑aJ * Dv vJ u x + py g x * Dv vK u x + (VV x + 1 / ‖x 1 - x 4‖ + py f x) * u x ^ 2)
 have B := b _ u (K M.compl) t fun r p n => by
  --> r : ℝ;  p : 0 ≤ r;  n : {r | Y r ≤ ↑m}ᶜ.indicator w r ≠ 0  ⊢ ↑m ≤ Y r ∧ Y r ≤ ↑h
  have := Set.indicator_apply_ne_zero.1 n
  --> this : r ∈ {r | Y r ≤ ↑m}ᶜ ∩ Function.support w
  exact ⟨le_of_not_ge this.1,(s r p this.2).2⟩
 --> B : NN fun x => om ({r | Y r ≤ ↑m}ᶜ.indicator w) x * (KK u x - ↑aJ * Dv vJ u x + py g x * Dv vK u x + (VV x + 1 / ‖x 1 - x 4‖ + py f x) * u x ^ 2)
 simpa only [← add_mul,om,Set.indicator_self_add_compl_apply] using A.add B
theorem cell (M:Mol) (g f:P) (l h b eb c ec:ℚ) (B:Dip b eb l h) (C:Dip c ec l h) (a γ s1 t1 s2 t2 k3 t3 s3:ℚ)
 (H:0<a ∧ On l h (g -. [γ]) ∧ On l h (f -. [305/1000/a+eb+2*ec]) ∧
 ps 5 (fun i j => (if i=j then im i else 0)-(([(aJ,vJ),(-γ,vK),(a,![t1+1,s1,t1,t1,s1]),(b,![t2+1,t2,s2,s2,t2]),(c,![k3,t3,t3+1,s3,t3]),(c,![k3,t3,s3,t3+1,t3])]:List (ℚ×Ve)).map fun a => a.1*a.2 i*a.2 j).sum)=true) : Good g f l h := by
 intro w u W t s
 --> w : ℝ → ℝ;  u : C5 → ℝ;  W : Wt w;  t : Test u;  s : ∀ (r : ℝ), 0 ≤ r → w r ≠ 0 → ↑l ≤ Y r ∧ Y r ≤ ↑h
 --> ⊢ NN fun x => om w x * (KK u x - ↑aJ * Dv vJ u x + py g x * Dv vK u x + (VV x + 1 / ‖x 1 - x 4‖ + py f x) * u x ^ 2)
 have sw := W.slow
 --> sw : Slow (om w)
 have A1 := lif W t ![t1+1,s1,t1,t1,s1] 0 2 3 1 a 1 (0.305/a) rfl rfl rfl (fun x _ p => M _ _ (by exact_mod_cast H.1) p) (by decide)
 --> A1 : NN fun x => om w x * TT ![t1 + 1, s1, t1, t1, s1] 0 2 3 1 (↑a) 1 (0.305 / ↑a) u x
 have A2 := lif W t ![t2+1,t2,s2,s2,t2] 0 4 1 (-1) b 0 eb rfl rfl rfl (fun x n p => by simpa using B _ p (s _ p.le n).1 (s _ p.le n).2) (by decide)
 --> A2 : NN fun x => om w x * TT ![t2 + 1, t2, s2, s2, t2] 0 4 1 (-1) (↑b) 0 (↑eb) u x
 have D (x:C5) (n:om w x≠0) : 0<‖x 4-x 1‖ → Bd (-1) c (0/‖x 4-x 1‖+ec) ‖x 4-x 1‖ := by
  rw [norm_sub_rev]; intro p; /-> p : 0 < ‖x 1 - x 4‖  ⊢ Bd (-1) (↑c) (0 / ‖x 1 - x 4‖ + ↑ec) ‖x 1 - x 4‖ -/ simpa using C _ p (s _ p.le n).1 (s _ p.le n).2
 have A3 := lif W t ![k3,t3,t3+1,s3,t3] 2 1 4 (-1) c 0 ec rfl rfl rfl D (by decide)
 --> A3 : NN fun x => om w x * TT ![k3, t3, t3 + 1, s3, t3] 2 1 4 (-1) (↑c) 0 (↑ec) u x
 have A4 := lif W t ![k3,t3,s3,t3+1,t3] 3 1 4 (-1) c 0 ec rfl rfl rfl D (by decide)
 --> A4 : NN fun x => om w x * TT ![k3, t3, s3, t3 + 1, t3] 3 1 4 (-1) (↑c) 0 (↑ec) u x
 refine (((A1.add A2).add A3).add A4).le (by fun_prop) fun x => ?_
 --> x : C5
 --> ⊢ om w x * TT ![t1 + 1, s1, t1, t1, s1] 0 2 3 1 (↑a) 1 (0.305 / ↑a) u x + om w x * TT ![t2 + 1, t2, s2, s2, t2] 0 4 1 (-1) (↑b) 0 (↑eb) u x + om w x * TT ![k3, t3, t3 + 1, s3, t3] 2 1 4 (-1) (↑c) 0 (↑ec) u x + om w x * TT ![k3, t3, s3, t3 + 1, t3] 3 1 4 (-1) (↑c) 0 (↑ec) u x ≤ …
 by_cases n:om w x=0
 --> n : om w x = 0
 · simp [n]
 --> n : ¬om w x = 0
 simp only [← mul_add]
 --> ⊢ om w x * (… + … + … + …) ≤ …
 refine mul_le_mul_of_nonneg_left ?_ (W.p _)
 --> ⊢ TT ![t1 + 1, s1, t1, t1, s1] 0 2 3 1 (↑a) 1 (0.305 / ↑a) u x + TT ![t2 + 1, t2, s2, s2, t2] 0 4 1 (-1) (↑b) 0 (↑eb) u x + TT ![k3, t3, t3 + 1, s3, t3] 2 1 4 (-1) (↑c) 0 (↑ec) u x + TT ![k3, t3, s3, t3 + 1, t3] 3 1 4 (-1) (↑c) 0 (↑ec) u x ≤ KK u x - ↑aJ * Dv vJ u x + py g x * Dv vK u x + (VV x + 1 / ‖x 1 - x 4‖ + py f x) * u x ^ 2
 obtain ⟨i,j⟩ := s _ (norm_nonneg _) n
 --> i : ↑l ≤ Y ‖x 1 - x 4‖;  j : Y ‖x 1 - x 4‖ ≤ ↑h
 have e1 := mul_nonneg (on_ok H.2.1 i j) (Dv0 vK u x)
 --> e1 : 0 ≤ ev (g -. [γ]) (Y ‖x 1 - x 4‖) * Dv vK u x
 have e2 := mul_nonneg (on_ok H.2.2.1 i j) (sq_nonneg (u x))
 --> e2 : 0 ≤ ev (f -. [305 / 1000 / a + eb + 2 * ec]) (Y ‖x 1 - x 4‖) * u x ^ 2
 have e3 := kin _ H.2.2.2 u x
 --> e3 : (List.map (fun a => ↑a.1 * Dv a.2 u x) [(aJ, vJ), (-γ, vK), (a, ![t1 + 1, s1, t1, t1, s1]), (b, ![t2 + 1, t2, s2, s2, t2]), (c, ![k3, t3, t3 + 1, s3, t3]), (c, ![k3, t3, s3, t3 + 1, t3])]).sum ≤ KK u x
 simp only [ev_sb,ev,List.map_cons,List.map_nil,List.sum_cons,List.sum_nil] at e1 e2 e3
 --> e1 : 0 ≤ (ev g (Y ‖x 1 - x 4‖) - (↑γ + Y ‖x 1 - x 4‖ * 0)) * Dv vK u x
 --> e2 : 0 ≤ (ev f (Y ‖x 1 - x 4‖) - (↑(305 / 1000 / a + eb + 2 * ec) + Y ‖x 1 - x 4‖ * 0)) * u x ^ 2
 --> e3 : ↑aJ * Dv vJ u x + (↑(-γ) * Dv vK u x + (↑a * Dv ![t1 + 1, s1, t1, t1, s1] u x + (↑b * Dv ![t2 + 1, t2, s2, s2, t2] u x + (↑c * Dv ![k3, t3, t3 + 1, s3, t3] u x + (↑c * Dv ![k3, t3, s3, t3 + 1, t3] u x + 0))))) ≤ KK u x
 push_cast at e2 e3
 --> e2 : 0 ≤ (ev f (Y ‖x 1 - x 4‖) - (305 / 1000 / ↑a + ↑eb + 2 * ↑ec + Y ‖x 1 - x 4‖ * 0)) * u x ^ 2
 --> e3 : ↑aJ * Dv vJ u x + (-↑γ * Dv vK u x + …) ≤ KK u x
 simp only [TT,VV,py]
 linear_combination e1+e2+e3
end Z
end
end

-- Module Vi
section
noncomputable section
namespace Z
open QM Filter
theorem alw (u) : particles.Allowed u := by
 intro i j n e
 --> i j : Fin 5;  n : i ≠ j;  e : ![0, 1, 2, 3, 4] i = ![0, 1, 2, 3, 4] j
 --> ⊢ ∀ (x : Fin 5 → Space), u (x ∘ ⇑(Equiv.swap i j)) = if ![0, 1, 2, 3, 4] i ∈ [] then u x else -u x
 exact absurd ((by decide : ∀ i j:Fin 5, (![0,1,2,3,4]:Fin 5→ℕ) i=![0,1,2,3,4] j → i=j) i j e) n
theorem reg : Regular particles := Mild.regular (by rw [pot]; unfold VV; fun_prop) (fun i => by fin_cases i <;> norm_num [particles,moving]) (sector_labels _ _)
theorem adm {u} (h:Trial u) : Admits particles.Allowed u := (smoothable_labels _ _).admits h (alw u)
theorem mas (i) (t:ℝ) : t/(2*particles.mass i)=im i*t := by fin_cases i <;> norm_num [particles,moving,im] <;> ring
theorem im0 (i) : (0:ℝ)≤ im i := by fin_cases i <;> norm_num [im]
theorem en (u) : particles.energy u=∫ x, KK u x+VV x*u x^2 := by simp only [Particles.energy,kinetic_eq,mas,pot,KK]
theorem en2 {u} (h:Test u) : particles.energy u=(∫ x, KK u x)+∫ x, VV x*u x^2 := by rw [en,integral_add (by fun_prop) (by fun_prop)]
def E0 := particles.groundEnergy
theorem low {u} (h:Trial u) : E0*∫ x, u x^2≤particles.energy u := (reg.le_groundEnergy_iff.1 le_rfl).admits reg.weight (adm h)
theorem tst {u} (h:particles.IsState u) : Test u := ⟨h.1,h.2.1⟩
theorem scal {u} (h:particles.IsState u) {t:ℝ} (p:0<t) : E0≤t^2*(∫ x, KK u x)+t*∫ x, VV x*u x^2 := by
 have S := similarity (N:=5) (.refl ℝ Space) 0 p
 simp only [LinearIsometryEquiv.coe_refl,id,add_zero] at S
 --> S : ∀ (ψ : Config 5 → ℝ), (∫ (x : Config 5), ψ fun i => t • x i) = (∫ (x : Config 5), ψ x) / t ^ (5 * 3) ∧ (Test ψ → Test fun x => ψ fun i => t • x i) ∧ ∀ (j : Fin 5) (x : Config 5), gradSqOf j (fun x => ψ fun i => t • x i) x = t ^ 2 * gradSqOf j ψ fun i => t • x i
 have T := tst h
 --> T : Test u
 have l := low ((S u).2.1 T).trial
 --> l : E0 * ∫ (x : Fin 5 → Space), (u fun i => t • x i) ^ 2 ≤ particles.energy fun x => u fun i => t • x i
 have v (x:C5) : VV x=t*VV fun i => t•x i := by
  have (y:Space) : t*(1/‖t•y‖)=1/‖y‖ := by rw [norm_smul,Real.norm_of_nonneg p.le]; /-> ⊢ t * (1 / (t * ‖y‖)) = 1 / ‖y‖ -/ field_simp
  simp only [VV,← smul_sub,mul_add,mul_sub,this]
 have e : particles.energy (fun x => u fun i => t•x i)=(∫ x, t^2*KK u x+t*(VV x*u x^2))/t^(5*3) := by
  rw [en,← (S _).1]; congr 1; ext x
  --> x : C5
  --> ⊢ KK (fun x => u fun i => t • x i) x + VV x * (u fun i => t • x i) ^ 2 = (t ^ 2 * KK u fun i => t • x i) + t * ((VV fun i => t • x i) * (u fun i => t • x i) ^ 2)
  simp only [KK,(S u).2.2,Fin.sum_univ_five,v x]; ring
 rw [e,(S fun x => u x^2).1,h.2.2.2,mul_one_div,div_le_div_iff_of_pos_right (by positivity),integral_add (by fun_prop) (by fun_prop)] at l
 --> l : E0 ≤ (∫ (a : C5), t ^ 2 * KK u a) + ∫ (a : C5), t * (VV a * u a ^ 2)
 simpa only [integral_const_mul] using l
theorem vir {u} (h:particles.IsState u) (e:particles.energy u≤E0+1e-10) : ∫ x, KK u x≤ -1.00002*E0+0.001 ∨ 0<E0 := by
 have := scal h (t:=0.99999) (by norm_num)
 --> this : E0 ≤ (0.99999 ^ 2 * ∫ (x : C5), KK u x) + 0.99999 * ∫ (x : C5), VV x * u x ^ 2
 rw [en2 (tst h)] at e
 --> e : (∫ (x : C5), KK u x) + ∫ (x : C5), VV x * u x ^ 2 ≤ E0 + 1e-10
 by_contra! c; /-> c : -1.00002 * E0 + 1e-3 < ∫ (x : C5), KK u x ∧ E0 ≤ 0  ⊢ False -/ linarith [c.1,c.2]
theorem vir2 {u} (h:particles.IsState u) (e:particles.energy u≤E0+1e-10) : ∫ x, KK u x≤ -1.0001*E0+0.00001 := by
 have := scal h (t:=10000/10001) (by norm_num)
 --> this : E0 ≤ ((10000 / 10001) ^ 2 * ∫ (x : C5), KK u x) + 10000 / 10001 * ∫ (x : C5), VV x * u x ^ 2
 rw [en2 (tst h)] at e
 --> e : (∫ (x : C5), KK u x) + ∫ (x : C5), VV x * u x ^ 2 ≤ E0 + 1e-10
 linarith
theorem kint {u} (T:Test u) : ∫ x, KK u x=∑ i, (im i:ℝ)*∫ x, gradSqOf i u x := by
 simp (disch:=fun_prop) only [KK,integral_finsetSum,integral_const_mul]
theorem vab {u} (h:particles.IsState u) : ∫ x, |VV x| *u x^2≤(∫ x, KK u x)+50000 := by
 have T := tst h
 --> T : Test u
 have c (i j) (n:i≠j) := coulomb_pair_le T n 10000
 --> c : ∀ (i j : Fin 5), i ≠ j → 2 * 10000 * ∫ (x : Config 5), 1 / ‖x i - x j‖ * u x ^ 2 ≤ (∫ (x : Config 5), gradSqOf i u x) + 10000 ^ 2 * ∫ (x : Config 5), u x ^ 2
 have g (i) : 0≤∫ x, gradSqOf i u x := by unfold gradSqOf; /-> ⊢ 0 ≤ ∫ (x : Config 5), ∑ k, pd (unitOf i k) u x ^ 2 -/ positivity
 have : ∫ x, |VV x| *u x^2≤∫ x:C5, (1/‖x 0-x 1‖+1/‖x 3-x 2‖+1/‖x 2-x 4‖+1/‖x 3-x 4‖+(1/‖x 0-x 2‖+1/‖x 0-x 3‖+1/‖x 0-x 4‖+1/‖x 2-x 1‖+1/‖x 1-x 3‖+1/‖x 1-x 4‖))*u x^2 := by
  refine integral_mono (by fun_prop) (by fun_prop) fun x => mul_le_mul_of_nonneg_right ((abs_sub _ _).trans ?_) (sq_nonneg _)
  --> x : C5
  --> ⊢ |…| + |… + 1 / ‖x 3 - x 1‖ + 1 / ‖x 1 - x 4‖| ≤ 1 / ‖x 0 - x 1‖ + 1 / ‖x 3 - x 2‖ + 1 / ‖x 2 - x 4‖ + 1 / ‖x 3 - x 4‖ + (1 / ‖x 0 - x 2‖ + 1 / ‖x 0 - x 3‖ + 1 / ‖x 0 - x 4‖ + 1 / ‖x 2 - x 1‖ + 1 / ‖x 1 - x 3‖ + 1 / ‖x 1 - x 4‖)
  rw [abs_of_nonneg (by positivity),abs_of_nonneg (by positivity),norm_sub_rev (x 1) (x 3)]
 simp (disch:=fun_prop) only [add_mul,integral_add] at this
 simp only [h.2.2.2] at c
 --> c : ∀ (i j : Fin 5), i ≠ j → … ≤ (∫ (x : Config 5), gradSqOf i u x) + 10000 ^ 2 * 1
 rw [kint T]; simp only [Fin.sum_univ_five,im,Matrix.cons_val]; push_cast
 --> ⊢ ∫ (x : C5), |VV x| * u x ^ 2 ≤ (((((1 / (2 * 966.1) * ∫ (x : Config 5), gradSqOf 0 u x) + 1 / (2 * 1836.15267) * ∫ (x : Config 5), gradSqOf 1 u x) + 1 / (2 * 3670.48297) * ∫ (x : Config 5), gradSqOf 2 u x) + 1 / (2 * 3670.48297) * ∫ (x : Config 5), gradSqOf 3 u x) + 1 / (2 * 3670.48297) * ∫ (x : Config 5), gradSqOf 4 u x) + 50000
 linarith [g 0,g 1,g 2,g 3,g 4,c 0 1 (by decide),c 3 2 (by decide),c 2 4 (by decide),c 3 4 (by decide),c 0 2 (by decide),c 0 3 (by decide),c 0 4 (by decide),c 2 1 (by decide),c 1 3 (by decide),c 1 4 (by decide)]
theorem exs {e:ℝ} (p:0<e) : ∃ u, particles.IsState u ∧ particles.energy u≤E0+e := by
 have := reg.neBot
 --> this : (nearGround particles).NeBot
 exact (nearGround_state (S:=particles) (lt_add_of_pos_right _ p)).exists.imp fun u h => ⟨h.1,h.2.le⟩
theorem KK0 (u x) : 0≤KK u x := Finset.sum_nonneg fun i _ => mul_nonneg (im0 i) (by unfold gradSqOf; /-> ⊢ 0 ≤ ∑ k, pd (unitOf i k) u x ^ 2 -/ positivity)
theorem Er : -50000≤E0 ∧ E0≤1 := by
 constructor
 --> ⊢ -50000 ≤ E0
 · refine reg.le_groundEnergy_iff_states.2 fun u h => ?_
   --> u : (Fin 5 → Space) → ℝ;  h : particles.IsState u  ⊢ -50000 ≤ particles.energy u
   have := abs_integral_le_integral_abs (μ:=volume) (f:=fun x => VV x*u x^2)
   --> this : |∫ (a : C5), VV a * u a ^ 2| ≤ ∫ (a : C5), |VV a * u a ^ 2|
   simp only [abs_mul,abs_sq] at this
   --> this : |∫ (a : C5), VV a * u a ^ 2| ≤ ∫ (a : C5), |VV a| * u a ^ 2
   linarith [en2 (tst h),vab h,(abs_le.1 this).1]
 --> ⊢ E0 ≤ 1
 · obtain ⟨u,h,e⟩ := exs (e:=1e-10) (by norm_num)
   --> u : (Fin 5 → Space) → ℝ;  h : particles.IsState u;  e : particles.energy u ≤ E0 + 1e-10
   have : 0≤∫ x, KK u x := integral_nonneg (KK0 u)
   linarith [vir2 h e]
def ST (w u:C5→ℝ) (x:C5) := w x*(KK u x+(VV x-E0)*u x^2)+u x*∑ i, ∑ k, (im i:ℝ)*pd (unitOf i k) w x*pd (unitOf i k) u x
theorem ST_i {w u} (W:Tempered w) (T:Test u) : Integrable (ST w u) := by unfold ST; /-> ⊢ Integrable (fun x => w x * (KK u x + (VV x - E0) * u x ^ 2) + u x * ∑ i, ∑ k, ↑(im i) * pd (unitOf i k) w x * pd (unitOf i k) u x) volume -/ fun_prop
theorem stat {w:C5→ℝ} {K} (L:LipschitzWith K w) (C:ℝ) (b:∀ x, w x^2≤C) : ∃ e>0, ∀ u, particles.IsState u → particles.energy u≤E0+e → ∫ x, ST w u x≤0.000001 := by
 have W := Tempered.of_lipschitz L
 --> W : Tempered w
 have C0 := (sq_nonneg _).trans (b 0)
 --> C0 : 0 ≤ C
 obtain ⟨t,t0,tt⟩ := exists_pos_mul_lt (show (0:ℝ)<0.000001 by norm_num) (300000*C+(K:ℝ)^2)
 --> t : ℝ;  t0 : 0 < t;  tt : (300000 * C + ↑K ^ 2) * t < 1e-6
 refine ⟨min 1e-10 (t*0.000001),by positivity,fun u h e => ?_⟩
 --> u : (Fin 5 → Space) → ℝ;  h : particles.IsState u;  e : particles.energy u ≤ E0 + min 1e-10 (t * 1e-6)
 have T := tst h
 --> T : Test u
 have v := vir2 h (by linarith [min_le_left 1e-10 (t*0.000001)])
 --> v : ∫ (x : C5), KK u x ≤ -1.0001 * E0 + 1e-5
 obtain ⟨U,eU⟩ : ∃ U, U=fun x => u x-t*(w x*u x) := ⟨_,rfl⟩
 have tU : Trial U := by rw [eU]; /-> ⊢ Trial fun x => u x - t * (w x * u x) -/ fun_prop
 have l := low tU
 --> l : E0 * ∫ (x : Fin 5 → Space), U x ^ 2 ≤ particles.energy U
 have si := ST_i W T
 --> si : Integrable (ST w u) volume
 have iU : Integrable fun x => KK U x+VV x*U x^2 := by unfold KK gradSqOf; /-> ⊢ Integrable (fun x => ∑ i, ↑(im i) * ∑ k, pd (unitOf i k) U x ^ 2 + VV x * U x ^ 2) volume -/ fun_prop
 have i1 : Integrable fun x => KK u x+VV x*u x^2-E0*u x^2+t^2*(C*(2*KK u x+|VV x| *u x^2+50000*u x^2)+(K:ℝ)^2*u x^2) := by fun_prop
 have I := integral_mono_ae (iU.sub (show Integrable fun x => E0*U x^2 by fun_prop)) (i1.add (si.const_mul (-2*t))) (by
  --> ⊢ ((fun x => KK U x + VV x * U x ^ 2) - fun x => E0 * U x ^ 2) ≤ᵐ[volume] (fun x => KK u x + VV x * u x ^ 2 - E0 * u x ^ 2 + t ^ 2 * (C * (2 * KK u x + |VV x| * u x ^ 2 + 50000 * u x ^ 2) + ↑K ^ 2 * u x ^ 2)) + fun x => -2 * t * ST w u x
  filter_upwards [W.ae_differentiableAt] with x d
  --> x : C5;  d : DifferentiableAt ℝ w x  ⊢ … x ≤ (… + fun x => -2 * t * ST w u x) x
  have du := T.differentiable x
  --> du : DifferentiableAt ℝ u x
  have D (v) : pd v U x=pd v u x-t*(pd v w x*u x+w x*pd v u x) := by
   rw [eU]; simp (disch:=fun_prop) only [pd_sub,pd_mul,pd_const]; /-> ⊢ pd v u x - (0 * (w x * u x) + …) = pd v u x - t * (pd v w x * u x + w x * pd v u x) -/ ring
  have B (i k) : (pd (unitOf i k) w x*u x+w x*pd (unitOf i k) u x)^2≤2*(K:ℝ)^2*u x^2+2*C*pd (unitOf i k) u x^2 := by
   have : |pd (unitOf i k) w x|≤K := by
    simpa [pd,unitOf,unit,Pi.norm_single] using (fderiv ℝ w x).le_of_opNorm_le (norm_fderiv_le_of_lipschitz ℝ L) (unitOf i k)
   have := sq_le_sq' (abs_le.1 this).1 (abs_le.1 this).2
   --> this : pd (unitOf i k) w x ^ 2 ≤ ↑K ^ 2
   linarith [mul_le_mul_of_nonneg_right this (sq_nonneg (u x)),mul_le_mul_of_nonneg_right (b x) (sq_nonneg (pd (unitOf i k) u x)),sq_nonneg (pd (unitOf i k) w x*u x-w x*pd (unitOf i k) u x)]
  have B1 := Finset.sum_le_sum (s:=.univ) fun i _ => mul_le_mul_of_nonneg_left (Finset.sum_le_sum (s:=.univ) fun k _ => B i k) (im0 i)
  --> B1 : ∑ i, ↑(im i) * ∑ i_1, (pd (unitOf i i_1) w x * u x + w x * pd (unitOf i i_1) u x) ^ 2 ≤ ∑ i, ↑(im i) * ∑ i_1, (2 * ↑K ^ 2 * u x ^ 2 + 2 * C * pd (unitOf i i_1) u x ^ 2)
  have B2 : w x^2*(VV x-E0)≤C*(|VV x|+50000) := (mul_le_mul_of_nonneg_left (by linarith [Er.1,le_abs_self (VV x)]) (sq_nonneg _)).trans (mul_le_mul_of_nonneg_right (b x) (by positivity))
  have B3 : 6*∑ i, (im i:ℝ)≤1 := by exact_mod_cast (by decide +kernel : 6*∑ i, im i≤1)
  simp only [Pi.add_apply,Pi.sub_apply,ST,KK,gradSqOf,D,Fin.sum_univ_five,Fin.sum_univ_three] at B1 B3 ⊢
  --> B3 : 6 * (↑(im 0) + ↑(im 1) + ↑(im 2) + ↑(im 3) + ↑(im 4)) ≤ 1  ⊢ (long)
  simp only [eU]
  linear_combination t^2*B1+t^2*u x^2*B2+(t*K*u x)^2*B3)
 --> I : ∫ (x : C5), ((fun x => KK U x + VV x * U x ^ 2) - fun x => E0 * U x ^ 2) x ≤ ∫ (x : C5), ((fun x => KK u x + VV x * u x ^ 2 - E0 * u x ^ 2 + t ^ 2 * (C * (2 * KK u x + |VV x| * u x ^ 2 + 50000 * u x ^ 2) + ↑K ^ 2 * u x ^ 2)) + fun x => -2 * t * ST w u x) x
 rw [integral_sub' iU (by fun_prop),← en,integral_add' i1 (si.const_mul _)] at I
 --> I : particles.energy U - ∫ (a : C5), E0 * U a ^ 2 ≤ (∫ (a : C5), KK u a + VV a * u a ^ 2 - E0 * u a ^ 2 + t ^ 2 * (C * (2 * KK u a + |VV a| * u a ^ 2 + 50000 * u a ^ 2) + ↑K ^ 2 * u a ^ 2)) + ∫ (a : C5), -2 * t * ST w u a
 simp (disch:=fun_prop) only [integral_add,integral_sub,integral_const_mul,h.2.2.2] at I
 --> I : particles.energy U - E0 * ∫ (a : C5), U a ^ 2 ≤ ((∫ (a : C5), KK u a) + ∫ (a : C5), VV a * u a ^ 2) - E0 * 1 + t ^ 2 * (C * (((2 * ∫ (a : C5), KK u a) + ∫ (a : C5), |VV a| * u a ^ 2) + 50000 * 1) + ↑K ^ 2 * 1) + -2 * t * ∫ (a : C5), ST w u a
 have B : 2*(∫ x, KK u x)+(∫ x, |VV x| *u x^2)+50000≤300000 := by linarith [vab h,Er.1]
 refine le_of_mul_le_mul_left ?_ t0
 --> ⊢ t * ∫ (x : C5), ST w u x ≤ t * 1e-6
 linarith [en2 T,min_le_right 1e-10 (t*0.000001),mul_le_mul_of_nonneg_left B (mul_nonneg (sq_nonneg t) C0),mul_lt_mul_of_pos_left tt t0]
theorem perm {u} (h:particles.IsState u) (j:Fin 5) (J:j=2∨j=3∨j=4) (v:Ve) : ∃ U, particles.IsState U ∧ particles.energy U=particles.energy u ∧ (∫ x, Dv vK U x)=(∫ x, Dv vK u x) ∧ ∫ x, Dv v U x=∫ x, Dv (v∘Equiv.swap j 4) u x := by
 have a : ∀ i, im (Equiv.swap j 4 i)=im i ∧ vK (Equiv.swap j 4 i)=vK i := by rcases J with rfl|rfl|rfl <;> decide +kernel
 have b (x:C5) : VV (x∘Equiv.swap j 4)=VV x := by
  rcases J with rfl|rfl|rfl <;> simp [VV,Equiv.swap_apply_def,norm_sub_rev] <;> ring
 generalize Equiv.swap j 4=s at *
 --> s : Equiv.Perm (Fin 5);  a : ∀ (i : Fin 5), im (s i) = im i ∧ vK (s i) = vK i
 --> b : ∀ (x : C5), VV (x ∘ ⇑s) = VV x
 --> ⊢ ∃ U, particles.IsState U ∧ … ∧ … ∧ ∫ (x : C5), Dv v U x = ∫ (x : C5), Dv (v ∘ ⇑s) u x
 have T : Test fun x:C5 => u (x∘s) := ⟨h.1.comp (contDiff_pi.2 fun i => contDiff_apply ℝ Space (s i)),h.2.1.comp_homeomorph (⟨⟨fun x => x∘s,fun x => x∘s.symm,fun x => by funext i; simp,fun x => by funext i; simp⟩,continuous_pi fun i => continuous_apply _,continuous_pi fun i => continuous_apply _⟩ : C5≃ₜC5)⟩
 have D (v) : ∫ x, Dv v (fun x => u (x∘s)) x=∫ x, Dv (v∘s) u x := by
  rw [← integral_relabel s (Dv (v∘s) u)]; congr 1; ext x
  --> x : C5  ⊢ Dv v (fun x => u (x ∘ ⇑s)) x = Dv (v ∘ ⇑s) u (x ∘ ⇑s)
  refine Finset.sum_congr rfl fun k _ => ?_
  --> k : Fin 3;  x✝ : k ∈ Finset.univ  ⊢ dv v (fun x => u (x ∘ ⇑s)) k x ^ 2 = dv (v ∘ ⇑s) u k (x ∘ ⇑s) ^ 2
  rw [dv,← Equiv.sum_comp s]; simp only [pd_relabel]; /-> ⊢ (∑ x_1, ↑(v (s x_1)) * pd (unitOf x_1 k) u (x ∘ ⇑s)) ^ 2 = dv (v ∘ ⇑s) u k (x ∘ ⇑s) ^ 2 -/ rfl
 refine ⟨_,⟨T.1,T.2,alw _,(integral_relabel s fun x => u x^2).trans h.2.2.2⟩,?_,?_,D v⟩
 --> ⊢ (particles.energy fun x => u (x ∘ ⇑s)) = particles.energy u
 · rw [en,en,← integral_relabel s fun x => KK u x+VV x*u x^2]; congr 1; ext x
   --> x : C5
   --> ⊢ KK (fun x => u (x ∘ ⇑s)) x + VV x * u (x ∘ ⇑s) ^ 2 = KK u (x ∘ ⇑s) + VV (x ∘ ⇑s) * u (x ∘ ⇑s) ^ 2
   rw [b,KK,← Equiv.sum_comp s]; /-> ⊢ ∑ i, ↑(im (s i)) * gradSqOf (s i) (fun x => u (x ∘ ⇑s)) x + VV x * u (x ∘ ⇑s) ^ 2 = KK u (x ∘ ⇑s) + VV x * u (x ∘ ⇑s) ^ 2 -/ simp only [KK,gradSqOf,pd_relabel,(a _).1]
 --> ⊢ ∫ (x : C5), Dv vK (fun x => u (x ∘ ⇑s)) x = ∫ (x : C5), Dv vK u x
 · rw [D,show vK∘s=vK from funext fun i => (a i).2]
theorem fish (v:Ve) (F b:ℚ) (H:ps 5 (fun i j => (if i=j then im i else 0)-(([(b,vK),(F/3,v∘Equiv.swap 2 4),(F/3,v∘Equiv.swap 3 4),(F/3,v∘Equiv.swap 4 4)]:List (ℚ×Ve)).map fun a => a.1*a.2 i*a.2 j).sum)=true) (e:ℝ) (p:0<e) :
 ∃ u, particles.IsState u ∧ particles.energy u≤E0+e ∧ F*(∫ x, Dv v u x)+b*(∫ x, Dv vK u x)≤ -1.0001*E0+0.00001 := by
 obtain ⟨u,h,l⟩ := exs (e:=min e 1e-10) (by positivity)
 --> u : (Fin 5 → Space) → ℝ;  h : particles.IsState u;  l : particles.energy u ≤ E0 + min e 1e-10
 have T := tst h
 --> T : Test u
 have V := vir2 h (by linarith [min_le_right e 1e-10])
 --> V : ∫ (x : C5), KK u x ≤ -1.0001 * E0 + 1e-5
 have k := kin _ H u
 --> k : ∀ (x : C5), (List.map (fun a => ↑a.1 * Dv a.2 u x) [(b, vK), (F / 3, v ∘ ⇑(Equiv.swap 2 4)), (F / 3, v ∘ ⇑(Equiv.swap 3 4)), (F / 3, v ∘ ⇑(Equiv.swap 4 4))]).sum ≤ KK u x
 simp only [List.map_cons,List.map_nil,List.sum_cons,List.sum_nil,add_zero] at k
 --> k : ∀ (x : C5), ↑b * Dv vK u x + (↑(F / 3) * Dv (v ∘ ⇑(Equiv.swap 2 4)) u x + (↑(F / 3) * Dv (v ∘ ⇑(Equiv.swap 3 4)) u x + ↑(F / 3) * Dv (v ∘ ⇑(Equiv.swap 4 4)) u x)) ≤ KK u x
 have I := integral_mono (μ:=volume) (by fun_prop) (by fun_prop) (Pi.le_def.2 k)
 --> I : ∫ (x : C5), ↑b * Dv vK u x + (↑(F / 3) * Dv (v ∘ ⇑(Equiv.swap 2 4)) u x + (↑(F / 3) * Dv (v ∘ ⇑(Equiv.swap 3 4)) u x + ↑(F / 3) * Dv (v ∘ ⇑(Equiv.swap 4 4)) u x)) ≤ ∫ (x : C5), KK u x
 simp (disch:=fun_prop) only [integral_add,integral_const_mul] at I
 --> I : (↑b * ∫ (a : C5), Dv vK u a) + ((↑(F / 3) * ∫ (a : C5), Dv (v ∘ ⇑(Equiv.swap 2 4)) u a) + ((↑(F / 3) * ∫ (a : C5), Dv (v ∘ ⇑(Equiv.swap 3 4)) u a) + ↑(F / 3) * ∫ (a : C5), Dv (v ∘ ⇑(Equiv.swap 4 4)) u a)) ≤ ∫ (x : C5), KK u x
 push_cast at I
 --> I : (↑b * ∫ (a : C5), Dv vK u a) + ((↑F / 3 * …) + ((↑F / 3 * …) + ↑F / 3 * …)) ≤ ∫ (x : C5), KK u x
 by_contra! c
 --> c : ∀ (u : (Fin 5 → Space) → ℝ), particles.IsState u → particles.energy u ≤ E0 + e → -1.0001 * E0 + 1e-5 < (↑F * ∫ (x : C5), Dv v u x) + ↑b * ∫ (x : C5), Dv vK u x
 --> ⊢ False
 have K (j:Fin 5) (J:j=2∨j=3∨j=4) : -1.0001*E0+0.00001<F*(∫ x, Dv (v∘Equiv.swap j 4) u x)+b*(∫ x, Dv vK u x) := by
  obtain ⟨U,a,b,d,f⟩ := perm h j J v
  --> H : (ps 5 fun i j => (if i = j then im i else 0) - (List.map (fun a => a.1 * a.2 i * a.2 j) [(b✝, vK), (F / 3, v ∘ ⇑(Equiv.swap 2 4)), (F / 3, v ∘ ⇑(Equiv.swap 3 4)), (F / 3, v ∘ ⇑(Equiv.swap 4 4))]).sum) = true
  --> k : ∀ (x : C5), ↑b✝ * Dv vK u x + … ≤ KK u x
  --> I : (↑b✝ * ∫ (a : C5), Dv vK u a) + … ≤ ∫ (x : C5), KK u x
  --> c : ∀ (u : (Fin 5 → Space) → ℝ), particles.IsState u → particles.energy u ≤ E0 + e → -1.0001 * E0 + 1e-5 < (↑F * ∫ (x : C5), Dv v u x) + ↑b✝ * ∫ (x : C5), Dv vK u x
  --> U : (Fin 5 → Space) → ℝ;  a : particles.IsState U;  b : particles.energy U = particles.energy u
  --> d : ∫ (x : C5), Dv vK U x = ∫ (x : C5), Dv vK u x
  --> f : ∫ (x : C5), Dv v U x = ∫ (x : C5), Dv (v ∘ ⇑(Equiv.swap j 4)) u x
  --> ⊢ -1.0001 * E0 + 1e-5 < (↑F * ∫ (x : C5), Dv (v ∘ ⇑(Equiv.swap j 4)) u x) + ↑b✝ * ∫ (x : C5), Dv vK u x
  rw [← d,← f]; /-> ⊢ -1.0001 * E0 + 1e-5 < (↑F * ∫ (x : C5), Dv v U x) + ↑b✝ * ∫ (x : C5), Dv vK U x -/ exact c U a (by linarith [min_le_left e 1e-10])
 linarith [K 2 (by simp),K 3 (by simp),K 4 (by simp)]
end Z
end
end

-- Module Ra
section
noncomputable section
namespace Z
open QM Real Filter
def ga (a r:ℝ) : ℝ := 2*√(a/π)*exp (-a*r^2)
def th (a r:ℝ) : ℝ := ∫ t in 0..r, ga a t
@[fun_prop] theorem ga_c (a) : Continuous (ga a) := by unfold ga; /-> ⊢ Continuous fun r => 2 * √(a / π) * rexp (-a * r ^ 2) -/ fun_prop
theorem ga0 (a r) : 0≤ga a r := by unfold ga; /-> ⊢ 0 ≤ 2 * √(a / π) * rexp (-a * r ^ 2) -/ positivity
theorem th_d (a r) : HasDerivAt (th a) (ga a r) r := ((ga_c a).integral_hasStrictDerivAt 0 r).hasDerivAt
@[fun_prop] theorem th_c (a) : Continuous (th a) := continuous_iff_continuousAt.2 fun t => (th_d a t).continuousAt
theorem ga_d (a r) : HasDerivAt (ga a) (-2*a*r*ga a r) r :=
 ((((hasDerivAt_id' r).fun_pow 2).const_mul (-a)).exp.const_mul (2*√(a/π))).congr_deriv (by unfold ga; norm_num; /-> ⊢ 2 * √(a / π) * (rexp (-(a * r ^ 2)) * (a * (2 * r))) = 2 * a * r * (2 * √(a / π) * rexp (-(a * r ^ 2))) -/ ring)
theorem ga_m {a r s:ℝ} (h:0≤a) (p:0≤r) (q:r≤ s) : ga a s≤ga a r := by simp only [ga,neg_mul]; /-> ⊢ 2 * √(a / π) * rexp (-(a * s ^ 2)) ≤ 2 * √(a / π) * rexp (-(a * r ^ 2)) -/ gcongr
theorem th_b {a r:ℝ} (h:0≤a) (p:0≤r) : r*ga a r≤th a r ∧ th a r≤r*ga a 0 := by
 constructor
 --> ⊢ r * ga a r ≤ th a r
 · simpa [th] using intervalIntegral.integral_mono_on (μ:=volume) p intervalIntegrable_const ((ga_c a).intervalIntegrable _ _) (fun x i => ga_m h i.1 i.2)
 --> ⊢ th a r ≤ r * ga a 0
 · simpa [th] using intervalIntegral.integral_mono_on (μ:=volume) p ((ga_c a).intervalIntegrable _ _) intervalIntegrable_const (fun x i => ga_m h le_rfl i.1)
theorem th_m (a) : Monotone (th a) := monotone_of_hasDerivAt_nonneg (th_d a) (ga0 a)
theorem th_t {a:ℝ} (h:0<a) : Tendsto (th a) atTop (nhds 1) := by
 have := intervalIntegral_tendsto_integral_Ioi 0 ((integrable_exp_neg_mul_sq h).const_mul (2*√(a/π))).integrableOn tendsto_id
 --> this : Tendsto (fun i => ∫ (x : ℝ) in 0..id i, 2 * √(a / π) * rexp (-a * x ^ 2)) atTop (nhds (∫ (x : ℝ) in Set.Ioi 0, 2 * √(a / π) * rexp (-a * x ^ 2) ∂volume))
 rw [integral_const_mul,integral_gaussian_Ioi,show 2*√(a/π)*(√(π/a)/2)=1 by rw [sqrt_div h.le,sqrt_div pi_pos.le]; field_simp] at this
 --> this : Tendsto (fun i => ∫ (x : ℝ) in 0..id i, 2 * √(a / π) * rexp (-a * x ^ 2)) atTop (nhds 1)
 exact this
theorem th_e {e t:ℝ} (h:0<e) (k:t<1) : ∀ᶠ a in atTop, t≤th a e := by
 filter_upwards [((th_t one_pos).comp (tendsto_sqrt_atTop.atTop_mul_const h)).eventually_const_le k,eventually_gt_atTop 0] with a i p
 --> a : ℝ;  i : t ≤ (th 1 ∘ fun x => √x * e) a;  p : 0 < a
 refine i.trans_eq ?_
 --> ⊢ (th 1 ∘ fun x => √x * e) a = th a e
 have := intervalIntegral.mul_integral_comp_mul_left (f:=ga 1) (a:=0) (b:=e) (c:=√a)
 --> this : √a * ∫ (x : ℝ) in 0..e, ga 1 (√a * x) = ∫ (x : ℝ) in √a * 0..√a * e, ga 1 x
 rw [mul_zero] at this
 --> this : √a * ∫ (x : ℝ) in 0..e, ga 1 (√a * x) = ∫ (x : ℝ) in 0..√a * e, ga 1 x
 simp only [Function.comp,th]
 --> ⊢ ∫ (t : ℝ) in 0..√a * e, ga 1 t = ∫ (t : ℝ) in 0..e, ga a t
 rw [← this,← intervalIntegral.integral_const_mul]
 --> ⊢ ∫ (x : ℝ) in 0..e, √a * ga 1 (√a * x) = ∫ (t : ℝ) in 0..e, ga a t
 congr 1; ext x; simp [ga,mul_pow,p.le]; /-> x : ℝ  ⊢ √a * (2 * (√π)⁻¹ * rexp (-(a * x ^ 2))) = 2 * (√a / √π) * rexp (-(a * x ^ 2)) -/ ring
def q0 (a r:ℝ) := th a r/r
def q1 (a r:ℝ) := (ga a r-q0 a r)/r
theorem q_b {a r:ℝ} (h:0≤a) (p:0≤r) : |q0 a r|≤ga a 0 ∧ |q1 a r|≤ga a 0*(1+a) := by
 have g := ga0 a 0
 --> g : 0 ≤ ga a 0
 rcases p.eq_or_lt with rfl|p
 --> p : 0 ≤ 0  ⊢ |q0 a 0| ≤ ga a 0 ∧ |q1 a 0| ≤ ga a 0 * (1 + a)
 · simp [q0,q1,g]; /-> ⊢ 0 ≤ ga a 0 * (1 + a) -/ positivity
 --> p : 0 < r
 obtain ⟨i,j⟩ := th_b h p.le
 --> i : r * ga a r ≤ th a r;  j : th a r ≤ r * ga a 0
 have i : ga a r≤q0 a r := (le_div_iff₀' p).2 i
 have j : q0 a r≤ga a 0 := (div_le_iff₀' p).2 j
 refine ⟨abs_le.2 ⟨by linarith [ga0 a r],j⟩,?_⟩
 --> ⊢ |q1 a r| ≤ ga a 0 * (1 + a)
 rw [q1,abs_div,abs_of_pos p,div_le_iff₀ p,abs_of_nonpos (by linarith)]
 --> ⊢ -(ga a r - q0 a r) ≤ ga a 0 * (1 + a) * r
 have e : ga a r=ga a 0*exp (-a*r^2) := by simp [ga]
 have : 1-exp (-a*r^2)≤(1+a)*r := by
  have := mul_nonneg h p.le
  --> this : 0 ≤ a * r
  rcases le_total r 1 with l|l <;> nlinarith [exp_pos (-a*r^2),add_one_le_exp (-a*r^2)]
 nlinarith
theorem q0_d (a) {r:ℝ} (p:0<r) : HasDerivAt (q0 a) (q1 a r) r :=
 ((th_d a r).fun_div (hasDerivAt_id' r) p.ne').congr_deriv (by unfold q1 q0; /-> ⊢ (ga a r * r - th a r * 1) / r ^ 2 = (ga a r - th a r / r) / r -/ field_simp)
theorem q1_d (a) {r:ℝ} (p:0<r) : HasDerivAt (q1 a) (-2*a*ga a r-2*q1 a r/r) r :=
 (((ga_d a r).fun_sub (q0_d a p)).fun_div (hasDerivAt_id' r) p.ne').congr_deriv (by unfold q1; field_simp; /-> ⊢ -(2 * a * r ^ 2 * ga a r) - (ga a r - q0 a r) - (ga a r - q0 a r) = 2 * (-(a * r ^ 2 * ga a r) - (ga a r - q0 a r)) -/ ring)
def ey (p:P) (r:ℝ) := ev p (Y r)
def dy (p:P) : P := [1000,-2000,1000] *. de p
theorem ey_d (p) {r:ℝ} (h:0<r) : HasDerivAt (ey p) (ey (dy p) r) r := by
 have t := (hasDerivAt_id' r).const_mul 1000
 --> t : HasDerivAt (fun y => 1000 * y) (1000 * 1) r
 refine ((ev_de p _).comp r (t.fun_div (t.const_add 1) (by positivity))).congr_deriv ?_
 --> ⊢ ev (de p) (1000 * r / (1 + 1000 * r)) * ((1000 * 1 * (1 + 1000 * r) - 1000 * r * (1000 * 1)) / (1 + 1000 * r) ^ 2) = ey (dy p) r
 simp [ey,dy,ev,Y]; field_simp; /-> ⊢ … * (1 + 1000 * r - 1000 * r) = ev (de p) (1000 * r / (1 + 1000 * r)) * ((1 + 1000 * r) ^ 2 + r * (-((1 + 1000 * r) * 2000) + 1000 ^ 2 * r)) -/ ring
@[fun_prop] theorem ey_m (p) : Measurable (ey p) := (ev_cont p).measurable.comp (by unfold Y; /-> ⊢ Measurable fun r => 1000 * r / (1 + 1000 * r) -/ fun_prop)
theorem ey_b (p) : ∃ C, ∀ r, 0≤r → |ey p r|≤C := by
 obtain ⟨C,d⟩ := (isCompact_Icc (a:=(0:ℝ)) (b:=1)).exists_bound_of_continuousOn (ev_cont p).continuousOn
 --> C : ℝ;  d : ∀ x ∈ Set.Icc 0 1, ‖ev p x‖ ≤ C
 exact ⟨C,fun r h => d _ ⟨Y0 h,Y1 h⟩⟩
theorem ey_s (p) : Slow fun x:Space => ey p ‖x‖ := by
 obtain ⟨C,c⟩ := ey_b p
 --> C : ℝ;  c : ∀ (r : ℝ), 0 ≤ r → |ey p r| ≤ C
 exact .of_bounded (by fun_prop) C fun x => c _ (norm_nonneg _)
theorem ex_w {a:ℝ} (h:0≤a) (p) : ∃ w K, LipschitzWith K w ∧ (∃ C, ∀ r:ℝ, 0≤r → |w r|≤C) ∧ ∀ r, 0<r → w r=q0 a r+ey p r := by
 obtain ⟨C,c⟩ := ey_b (dy p)
 --> C : ℝ;  c : ∀ (r : ℝ), 0 ≤ r → |ey (dy p) r| ≤ C
 obtain ⟨B,b⟩ := ey_b p
 --> B : ℝ;  b : ∀ (r : ℝ), 0 ≤ r → |ey p r| ≤ B
 obtain ⟨w,l,e⟩ := ((convex_Ioi (0:ℝ)).lipschitzOnWith_of_nnnorm_hasDerivWithin_le (C:=(ga a 0*(1+a)+C).toNNReal) (fun r i => ((q0_d a i).fun_add (ey_d p i)).hasDerivWithinAt) (fun r i => by
  --> r : ℝ;  i : r ∈ Set.Ioi 0  ⊢ ‖q1 a r + ey (dy p) r‖₊ ≤ (ga a 0 * (1 + a) + C).toNNReal
  rw [← NNReal.coe_le_coe]
  --> ⊢ ↑‖q1 a r + ey (dy p) r‖₊ ≤ ↑(ga a 0 * (1 + a) + C).toNNReal
  exact ((abs_add_le _ _).trans (add_le_add (q_b h (le_of_lt i)).2 (c r (le_of_lt i)))).trans (le_coe_toNNReal _))).extend_real
 --> w : ℝ → ℝ;  l : LipschitzWith (ga a 0 * (1 + a) + C).toNNReal w
 --> e : Set.EqOn (fun i => q0 a i + ey p i) w (Set.Ioi 0)
 refine ⟨w,_,l,⟨max |w 0| (ga a 0+B),fun r i => ?_⟩,fun r i => (e i).symm⟩
 --> r : ℝ;  i : 0 ≤ r  ⊢ |w r| ≤ max |w 0| (ga a 0 + B)
 rcases i.eq_or_lt with rfl|j
 --> i : 0 ≤ 0  ⊢ |w 0| ≤ max |w 0| (ga a 0 + B)
 · simp
 --> j : 0 < r
 rw [← e j]
 --> ⊢ |(fun i => q0 a i + ey p i) r| ≤ max |w 0| (ga a 0 + B)
 exact le_max_of_le_right ((abs_add_le _ _).trans (add_le_add (q_b h i).1 (b r i)))
theorem divg {g g':ℝ→ℝ} {u} (hu:Test u) (d:∀ r>0, HasDerivAt g (g' r) r) (s:Slow fun x:Space => g ‖x‖) (w:Weight fun x:Space => g' ‖x‖)
 {F:Space→ℝ} (i:Integrable F) (h:∀ x, x≠0 → -(g' ‖x‖+2*g ‖x‖/‖x‖)*u x^2-2*g ‖x‖*u x*(∑ k, nn 0 k x*pd (unit k) u x)≤F x) : 0≤∫ x, F x := by
 have W := WeakDeriv.radial (g:=g) (g':=g') 0 Set.countable_empty (fun r i => (d r i).continuousAt.continuousWithinAt) (fun r i _ => d r i)
  (by simpa [div_eq_inv_mul] using (Weight.inv_norm Onto.id).mul_slow s) (by simpa using w)
 --> W : ∀ (k : Fin 3), WeakDeriv (unit k) (fun x => g ‖x - 0‖ / ‖x - 0‖ * (x - 0).ofLp k) fun x => g ‖x - 0‖ / ‖x - 0‖ + (g' ‖x - 0‖ - g ‖x - 0‖ / ‖x - 0‖) * ((x - 0).ofLp k / ‖x - 0‖) ^ 2
 have t : Test fun x => u x*u x := hu.mul_smooth hu.1
 have i1 (k) := ((W k).1.mul_rapid (t.pd (unit k)).rapid).integrable
 --> i1 : ∀ (k : Fin 3), Integrable (fun x => g ‖x - 0‖ / ‖x - 0‖ * (x - 0).ofLp k * pd (unit k) (fun x => u x * u x) x) volume
 have i2 (k) := ((W k).2.mul_rapid t.rapid).integrable
 --> i2 : ∀ (k : Fin 3), Integrable (fun x => (g ‖x - 0‖ / ‖x - 0‖ + (g' ‖x - 0‖ - g ‖x - 0‖ / ‖x - 0‖) * ((x - 0).ofLp k / ‖x - 0‖) ^ 2) * (u x * u x)) volume
 refine le_trans (le_of_eq ?_) (integral_mono_ae (integrable_finsetSum Finset.univ fun k _ => (i1 k).add (i2 k)).neg i ?_)
 --> ⊢ 0 = ∫ (x : Space), (-fun a => ∑ i, ((fun x => g ‖x - 0‖ / ‖x - 0‖ * (x - 0).ofLp i * pd (unit i) (fun x => u x * u x) x) + fun x => (g ‖x - 0‖ / ‖x - 0‖ + (g' ‖x - 0‖ - g ‖x - 0‖ / ‖x - 0‖) * ((x - 0).ofLp i / ‖x - 0‖) ^ 2) * (u x * u x)) a) x
 · rw [integral_neg',integral_finsetSum _ fun k _ => (i1 k).add (i2 k),zero_eq_neg]
   --> ⊢ ∑ i, ∫ (a : Space), … = 0
   refine (Finset.sum_eq_zero fun k _ => ?_)
   --> k : Fin 3;  x✝ : k ∈ Finset.univ
   --> ⊢ ∫ (a : Space), ((fun x => g ‖x - 0‖ / ‖x - 0‖ * (x - 0).ofLp k * pd (unit k) (fun x => u x * u x) x) + fun x => (g ‖x - 0‖ / ‖x - 0‖ + (g' ‖x - 0‖ - g ‖x - 0‖ / ‖x - 0‖) * ((x - 0).ofLp k / ‖x - 0‖) ^ 2) * (u x * u x)) a = 0
   rw [integral_add' (i1 k) (i2 k),(W k).3 _ t]; /-> ⊢ (-∫ (x : Space), …) + ∫ (a : Space), (g ‖a - 0‖ / ‖a - 0‖ + (g' ‖a - 0‖ - g ‖a - 0‖ / ‖a - 0‖) * ((a - 0).ofLp k / ‖a - 0‖) ^ 2) * (u a * u a) = 0 -/ simp
 --> ⊢ (-fun a => ∑ i, ((fun x => g ‖x - 0‖ / ‖x - 0‖ * (x - 0).ofLp i * pd (unit i) (fun x => u x * u x) x) + fun x => (g ‖x - 0‖ / ‖x - 0‖ + (g' ‖x - 0‖ - g ‖x - 0‖ / ‖x - 0‖) * ((x - 0).ofLp i / ‖x - 0‖) ^ 2) * (u x * u x)) a) ≤ᵐ[volume] F
 filter_upwards [volume.ae_ne (0:Space)] with x n
 --> x : Space;  n : x ≠ 0
 --> ⊢ (-fun a => ∑ i, ((fun x => g ‖x - 0‖ / ‖x - 0‖ * (x - 0).ofLp i * pd (unit i) (fun x => u x * u x) x) + fun x => (g ‖x - 0‖ / ‖x - 0‖ + (g' ‖x - 0‖ - g ‖x - 0‖ / ‖x - 0‖) * ((x - 0).ofLp i / ‖x - 0‖) ^ 2) * (u x * u x)) a) x ≤ F x
 refine le_trans (le_of_eq ?_) (h x n)
 --> ⊢ … = -(g' ‖x‖ + 2 * g ‖x‖ / ‖x‖) * u x ^ 2 - 2 * g ‖x‖ * u x * ∑ k, nn 0 k x * pd (unit k) u x
 have e := nn_sq n
 --> e : ∑ k, nn 0 k x ^ 2 = 1
 simp only [Pi.neg_apply,Pi.add_apply,pd_mul (hu.differentiable x) (hu.differentiable x),Fin.sum_univ_three,nn,sub_zero] at e ⊢
 --> e : (x.ofLp 0 / ‖x‖) ^ 2 + (x.ofLp 1 / ‖x‖) ^ 2 + (x.ofLp 2 / ‖x‖) ^ 2 = 1  ⊢ (long)
 linear_combination -(g' ‖x‖-g ‖x‖/‖x‖)*u x^2*e
theorem sqr (u:Space→ℝ) {x} (n:x≠0) (h:ℝ) : 0≤gradSq u x+2*h*u x*(∑ k, nn 0 k x*pd (unit k) u x)+h^2*u x^2 := by
 have e := nn_sq n
 --> e : ∑ k, nn 0 k x ^ 2 = 1
 have : 0≤∑ k, (pd (unit k) u x+h*u x*nn 0 k x)^2 := by positivity
 simp only [gradSq,Fin.sum_univ_three] at *
 --> e : nn 0 0 x ^ 2 + nn 0 1 x ^ 2 + nn 0 2 x ^ 2 = 1
 --> this : 0 ≤ (pd (unit 0) u x + h * u x * nn 0 0 x) ^ 2 + (pd (unit 1) u x + h * u x * nn 0 1 x) ^ 2 + (pd (unit 2) u x + h * u x * nn 0 2 x) ^ 2
 --> ⊢ 0 ≤ pd (unit 0) u x ^ 2 + pd (unit 1) u x ^ 2 + pd (unit 2) u x ^ 2 + 2 * h * u x * (nn 0 0 x * pd (unit 0) u x + nn 0 1 x * pd (unit 1) u x + nn 0 2 x * pd (unit 2) u x) + h ^ 2 * u x ^ 2
 linear_combination this+h^2*u x^2*e
def V2 (k:P) (r:ℝ) := ey (dy k) r+2*ey k r/r-ey k r^2
def w1 (a p r) := q1 a r+ey (dy p) r
def V1 (a:ℝ) (p h:P) (r:ℝ) := w1 a p r*ey h r+(q0 a r+ey p r)*V2 h r-ey (dy (dy p)) r/2-ey (dy p) r/r+a*ga a r
def rd (f:ℝ→ℝ) (x:Space) := f ‖x‖
@[fun_prop] theorem rd_ey (p) : Slow (rd (ey p)) := ey_s p
@[fun_prop] theorem V2_w (k) : Weight (rd (V2 k)) := by
 show Weight fun x => rd (ey (dy k)) x+2*rd (ey k) x/‖x‖-rd (ey k) x^2
 fun_prop
theorem rad2 (k) {u} (hu:Test u) : 0≤∫ x, gradSq u x-rd (V2 k) x*u x^2 :=
 divg hu (fun r i => ey_d k i) (ey_s _) (ey_s _).weight (by fun_prop) fun x n => by
  --> ⊢ -(ey (dy k) ‖x‖ + 2 * ey k ‖x‖ / ‖x‖) * u x ^ 2 - 2 * ey k ‖x‖ * u x * ∑ k, nn 0 k x * pd (unit k) u x ≤ gradSq u x - rd (V2 k) x * u x ^ 2
  unfold rd V2; /-> ⊢ … ≤ gradSq u x - (ey (dy k) ‖x‖ + 2 * ey k ‖x‖ / ‖x‖ - ey k ‖x‖ ^ 2) * u x ^ 2 -/ linarith [sqr u n (ey k ‖x‖)]
theorem rad1 {a:ℝ} (a0:0≤a) (p h) : Slow (rd (w1 a p)) ∧ Weight (rd (V1 a p h)) ∧ ∀ w:Space→ℝ, Slow w → (∀ x, x≠0 → w x=q0 a ‖x‖+ey p ‖x‖ ∧ 0≤w x) → ∀ u, Test u →
 0≤∫ x, w x*gradSq u x+rd (w1 a p) x*u x*(∑ k, nn 0 k x*pd (unit k) u x)-rd (V1 a p h) x*u x^2 := by
 obtain ⟨A,sA,eA⟩ : ∃ A:Space→ℝ, Slow A ∧ ∀ x, q0 a ‖x‖=A x := ⟨fun x => q0 a ‖x‖,.of_bounded (by unfold q0; fun_prop) _ fun x => (q_b a0 (norm_nonneg x)).1,fun _ => rfl⟩
 obtain ⟨B,sB,eB⟩ : ∃ A:Space→ℝ, Slow A ∧ ∀ x, q1 a ‖x‖=A x := ⟨fun x => q1 a ‖x‖,.of_bounded (by unfold q1 q0; fun_prop) _ fun x => (q_b a0 (norm_nonneg x)).2,fun _ => rfl⟩
 obtain ⟨C,sC,eC⟩ : ∃ A:Space→ℝ, Slow A ∧ ∀ x, ga a ‖x‖=A x := ⟨fun x => ga a ‖x‖,.of_bounded (by fun_prop) _ fun x => (abs_of_nonneg (ga0 _ _)).trans_le (ga_m a0 le_rfl (norm_nonneg x)),fun _ => rfl⟩
 have e (p) (x:Space) : ey p ‖x‖=rd (ey p) x := rfl
 have e' (x:Space) : V2 h ‖x‖=rd (V2 h) x := rfl
 have s1 : Slow (rd (w1 a p)) := by show Slow fun x:Space => w1 a p ‖x‖; simp only [w1,e,eB]; /-> ⊢ Slow fun x => B x + rd (ey (dy p)) x -/ fun_prop
 have s2 : Weight (rd (V1 a p h)) := by show Weight fun x:Space => V1 a p h ‖x‖; simp only [V1,w1,e,e',eA,eB,eC]; /-> ⊢ Weight fun x => (B x + rd (ey (dy p)) x) * rd (ey h) x + (A x + rd (ey p) x) * rd (V2 h) x - rd (ey (dy (dy p))) x / 2 - rd (ey (dy p)) x / ‖x‖ + a * C x -/ fun_prop
 refine ⟨s1,s2,fun w sw ew u hu => ?_⟩
 --> w : Space → ℝ;  sw : Slow w;  ew : ∀ (x : Space), x ≠ 0 → w x = q0 a ‖x‖ + ey p ‖x‖ ∧ 0 ≤ w x
 --> u : Space → ℝ;  hu : Test u
 refine divg hu (fun r i => (((q0_d a i).fun_add (ey_d p i)).fun_mul (ey_d h i)).fun_sub (((q1_d a i).fun_add (ey_d (dy p) i)).div_const 2)) ?_ ?_ (by fun_prop) fun x n => ?_
 --> ⊢ Slow fun x => (q0 a ‖x‖ + ey p ‖x‖) * ey h ‖x‖ - (q1 a ‖x‖ + ey (dy p) ‖x‖) / 2
 · simp only [e,eA,eB]; /-> ⊢ Slow fun x => (A x + rd (ey p) x) * rd (ey h) x - (B x + rd (ey (dy p)) x) / 2 -/ fun_prop
 --> ⊢ Weight fun x => (q1 a ‖x‖ + ey (dy p) ‖x‖) * ey h ‖x‖ + (q0 a ‖x‖ + ey p ‖x‖) * ey (dy h) ‖x‖ - (-2 * a * ga a ‖x‖ - 2 * q1 a ‖x‖ / ‖x‖ + ey (dy (dy p)) ‖x‖) / 2
 · simp only [e,eA,eB,eC]; /-> ⊢ Weight fun x => (B x + rd (ey (dy p)) x) * rd (ey h) x + (A x + rd (ey p) x) * rd (ey (dy h)) x - (-2 * a * C x - 2 * B x / ‖x‖ + rd (ey (dy (dy p))) x) / 2 -/ fun_prop
 --> x : Space;  n : x ≠ 0
 --> ⊢ -((q1 a ‖x‖ + ey (dy p) ‖x‖) * ey h ‖x‖ + (q0 a ‖x‖ + ey p ‖x‖) * ey (dy h) ‖x‖ - (-2 * a * ga a ‖x‖ - 2 * q1 a ‖x‖ / ‖x‖ + ey (dy (dy p)) ‖x‖) / 2 + 2 * ((q0 a ‖x‖ + ey p ‖x‖) * ey h ‖x‖ - (q1 a ‖x‖ + ey (dy p) ‖x‖) / 2) / ‖x‖) * u x ^ 2 - 2 * ((q0 a ‖x‖ + ey p ‖x‖) * ey h ‖x‖ - (q1 a ‖x‖ + ey (dy p) ‖x‖) / 2) * u x * ∑ k, nn 0 k x * pd (unit k) u x ≤ …
 have := mul_nonneg (ew x n).2 (sqr u n (ey h ‖x‖))
 --> this : 0 ≤ w x * (gradSq u x + 2 * ey h ‖x‖ * u x * ∑ k, nn 0 k x * pd (unit k) u x + ey h ‖x‖ ^ 2 * u x ^ 2)
 simp only [(ew x n).1,rd,V1,V2,w1] at this ⊢
 --> this : 0 ≤ (q0 a ‖x‖ + ey p ‖x‖) * …
 --> ⊢ … ≤ (q0 a ‖x‖ + ey p ‖x‖) * gradSq u x + (q1 a ‖x‖ + ey (dy p) ‖x‖) * u x * ∑ k, nn 0 k x * pd (unit k) u x - ((q1 a ‖x‖ + ey (dy p) ‖x‖) * ey h ‖x‖ + (q0 a ‖x‖ + ey p ‖x‖) * (ey (dy h) ‖x‖ + 2 * ey h ‖x‖ / ‖x‖ - ey h ‖x‖ ^ 2) - ey (dy (dy p)) ‖x‖ / 2 - ey (dy p) ‖x‖ / ‖x‖ + a * ga a ‖x‖) * u x ^ 2
 linear_combination this
def mu : ℚ := 183615267*367048297/(550663564*100000)
def WP (t:ℚ) (p:P) : P := [1000*t,-1000*t] +. (0::p)
def RP (f p h k:P) (c n E t:ℚ) : P :=
 let X := (0::(dy h -. h *. h -. sm (2*mu) f)) +. [2000,-2000] *. (h -. [mu])
 ((0::0::h *. dy p) +. (0::p *. X) -. (0::0::sm (1/2) (dy (dy p))) -. [0,1000,-1000] *. dy p +. sm c ((0::0::(dy k -. k *. k)) +. [0,2000,-2000] *. k))
 +. sm t ([1000,-1000] *. X -. [1000000,-2000000,1000000] *. h) +. (0::(sm (-2*mu*E) (WP t p) +. [0,n]))
def RR (f p h k:P) (c n E t r:ℝ) := (ey (dy p) r-t/r^2)*ey h r+(t/r+ey p r)*(V2 h r-2*mu*(1/r+ey f r+E))-ey (dy (dy p)) r/2-ey (dy p) r/r+c*V2 k r+n
theorem rp_ok {f p h k c n E t} {r:ℝ} (i:0<r) (H:0≤ev (RP f p h k c n E t) (Y r)) : 0≤RR f p h k c n E t r := by
 have y : 0<Y r := by unfold Y; /-> ⊢ 0 < 1000 * r / (1 + 1000 * r) -/ positivity
 have e : r⁻¹=1000*(1-Y r)/Y r := by unfold Y; field_simp; /-> ⊢ 1 = 1 + r * 1000 - r * 1000 -/ ring
 refine (div_nonneg H (sq_nonneg (Y r))).trans_eq ?_
 --> ⊢ ev (RP f p h k c n E t) (Y r) / Y r ^ 2 = RR f p h k (↑c) (↑n) (↑E) (↑t) r
 simp only [RR,V2,ey,RP,WP,ev_ad,ev_ml,ev_sb,ev_sm,ev,div_eq_mul_inv,← inv_pow,e]
 push_cast; field_simp; ring
theorem wp_ok {p t} {r:ℝ} (i:0<r) : ev (WP t p) (Y r)=Y r*(t/r+ey p r) := by
 simp [WP,ev,ey,Y]; field_simp; /-> ⊢ ↑t * (1 + 1000 * r + -(1000 * r)) + r * ev p (1000 * r / (1 + 1000 * r)) = ↑t + r * ev p (1000 * r / (1 + 1000 * r)) -/ ring
def lb : P → ℚ
 | [] => 0
 | c::p => c+min 0 (lb p)/10000000
theorem lb_le (p) {y:ℝ} (a:0≤y) (b:y≤1/10000000) : lb p≤ev p y := by
 induction p with
 --> ⊢ ↑(lb []) ≤ ev [] y
 | nil => simp [lb,ev]
 | cons c p h =>
  --> c : ℚ;  p : List ℚ;  h : ↑(lb p) ≤ ev p y  ⊢ ↑(lb (c :: p)) ≤ ev (c :: p) y
  simp only [lb,ev]; push_cast
  --> ⊢ ↑c + min 0 ↑(lb p) / 10000000 ≤ ↑c + y * ev p y
  nlinarith [min_le_left (0:ℝ) (lb p),mul_le_mul_of_nonneg_left ((min_le_right (0:ℝ) (lb p)).trans h) a]
theorem lb_ok {p} (h:0≤lb p) {y:ℝ} (a:0≤y) (b:y≤1/10000000) : 0≤ev p y := le_trans (by exact_mod_cast h) (lb_le p a b)
abbrev Tri (F:ℚ→P) : Prop := Pos (F 1) ∧ Pos (F (9999999/10000000)) ∧ 0≤lb (F 0)
def Big (a:ℝ) := 0<a ∧ 9999999/10000000≤th a (1/10000000000)
theorem big : ∀ᶠ a in atTop, Big a := (eventually_gt_atTop 0).and (th_e (by norm_num) (by norm_num))
theorem affn {a b x:ℝ} (G:ℝ→ℝ) (l:∀ t, G t=G 0+t*(G 1-G 0)) (i:a≤x) (j:x≤b) (p:0≤G a) (q:0≤G b) : 0≤G x := by
 rw [l] at p q ⊢
 --> p : 0 ≤ G 0 + a * (G 1 - G 0);  q : 0 ≤ G 0 + b * (G 1 - G 0)  ⊢ 0 ≤ G 0 + x * (G 1 - G 0)
 rcases le_total 0 (G 1-G 0) with h|h <;> nlinarith
theorem tri {F a} {r:ℝ} (h:Tri F) (b:Big a) (i:0<r) (G:ℝ→ℝ) (l:∀ t, G t=G 0+t*(G 1-G 0)) (k:∀ t, 0≤ev (F t) (Y r) → 0≤G t) : 0≤G (th a r) := by
 have u := (th_m a).ge_of_tendsto (th_t b.1) r
 --> u : th a r ≤ 1
 have g := k _ (pos_ok h.1 (Y0 i.le) (Y1 i.le))
 --> g : 0 ≤ G ↑1
 push_cast at g
 --> g : 0 ≤ G 1
 rcases le_total r (1/10000000000) with e|e
 --> e : r ≤ 1 / 10000000000
 · refine affn G l ?_ u (k _ (lb_ok h.2.2 (by simpa using Y0 i.le) ?_)) g
   --> ⊢ ↑0 ≤ th a r
   · simpa [th] using th_m a i.le
   --> ⊢ Y r ≤ 1 / 10000000
   · rw [Y,div_le_iff₀] <;> linarith
 --> e : 1 / 10000000000 ≤ r
 · refine affn G l ?_ u (k _ (pos_ok h.2.1 (Y0 i.le) (Y1 i.le))) g
   --> ⊢ ↑(9999999 / 10000000) ≤ th a r
   push_cast; /-> ⊢ 9999999 / 10000000 ≤ th a r -/ exact b.2.trans (th_m a e)
end Z
end
end

-- Module Fi
section
noncomputable section
namespace Z
open QM Filter Real
def GG (a:ℝ) (x:C5) := √(a/π)^3*exp (-a*‖x 1-x 4‖^2)
def Up (U:ℝ) := ∀ a, Big a → ∀ e>0, ∃ u, particles.IsState u ∧ particles.energy u≤E0+e ∧ mean (GG a) u≤U
theorem Up.fin {U} (h:Up U) : 0≤quantity ∧ quantity≤U := by
 have : ∀ᶠ a in atTop, particles.groundValue (mean (GG a))∈Set.Icc 0 U := by
  filter_upwards [big] with a b
  --> a : ℝ;  b : Big a
  rw [groundValue_eq_liminf]
  --> ⊢ liminf (mean (GG a)) (nearGround particles) ∈ Set.Icc 0 U
  refine liminf_mem (.of_forall fun u => by unfold mean GG; positivity) fun c => ?_
  --> c : ∀ᶠ (x : Config 5 → ℝ) in nearGround particles, ¬(fun t => mean (GG a) t ≤ U) x  ⊢ False
  obtain ⟨e,p,k⟩ := eventually_nearGround.1 c
  --> e : ℝ;  p : e > 0
  --> k : ∀ (ψ : (Fin 5 → Space) → ℝ), particles.IsState ψ → particles.energy ψ ≤ particles.groundEnergy + e → ¬(fun t => mean (GG a) t ≤ U) ψ
  obtain ⟨u,i,j,l⟩ := h a b e p
  --> u : (Fin 5 → Space) → ℝ;  i : particles.IsState u;  j : particles.energy u ≤ E0 + e
  --> l : mean (GG a) u ≤ U
  exact k u i j l
 have l := this.mono fun _ h => h.1
 --> l : ∀ᶠ (x : ℝ) in atTop, 0 ≤ particles.groundValue (mean (GG x))
 have u := this.mono fun _ h => h.2
 --> u : ∀ᶠ (x : ℝ) in atTop, particles.groundValue (mean (GG x)) ≤ U
 exact ⟨le_limsup_of_frequently_le l.frequently ⟨U,u⟩,limsup_le_of_le (isCoboundedUnder_le_of_eventually_le _ l) u⟩
theorem pd_om {w:ℝ→ℝ} {d} {x:C5} (n:x 1-x 4≠0) (h:HasDerivAt w d ‖x 1-x 4‖) (i k) :
 pd (unitOf i k) (om w) x=d*nn 0 k (x 1-x 4)*((if 1=i then 1 else 0)-(if 4=i then 1 else 0)) := by
 have p := norm_pos_iff.2 n
 --> p : 0 < ‖x 1 - x 4‖
 have := ((hasFDerivAt_apply (𝕜:=ℝ) 1 x).fun_sub (hasFDerivAt_apply 4 x)).norm_sq.sqrt (by positivity)
 --> this : HasFDerivAt (fun y => √(‖y 1 - y 4‖ ^ 2)) ((1 / (2 * √(‖x 1 - x 4‖ ^ 2))) • 2 • (innerSL ℝ) (x 1 - x 4) ∘SL (ContinuousLinearMap.proj 1 - ContinuousLinearMap.proj 4)) x
 simp only [sqrt_sq (norm_nonneg _)] at this
 --> this : HasFDerivAt (fun y => ‖y 1 - y 4‖) ((1 / (2 * ‖x 1 - x 4‖)) • …) x
 have e : HasFDerivAt (om w) _ x := h.comp_hasFDerivAt x this
 --> e : HasFDerivAt (om w) (d • (1 / (2 * ‖x 1 - x 4‖)) • 2 • (innerSL ℝ) (x 1 - x 4) ∘SL (ContinuousLinearMap.proj 1 - ContinuousLinearMap.proj 4)) x
 rw [pd,e.fderiv]
 --> ⊢ (d • (1 / (2 * ‖x 1 - x 4‖)) • 2 • (innerSL ℝ) (x 1 - x 4) ∘SL (ContinuousLinearMap.proj 1 - ContinuousLinearMap.proj 4)) (unitOf i k) = …
 generalize x 1-x 4=y
 --> y : Space  ⊢ (d • (1 / (2 * ‖y‖)) • 2 • (innerSL ℝ) y ∘SL …) (unitOf i k) = d * nn 0 k y * …
 fin_cases i <;> simp [nn,unitOf,unit,EuclideanSpace.inner_single_right] <;> left <;> ring
def Fish (v:Ve) (F b:ℚ) := ∀ e:ℝ, 0<e → ∃ u, particles.IsState u ∧ particles.energy u≤E0+e ∧ F*(∫ x, Dv v u x)+b*(∫ x, Dv vK u x)≤ -1.0001*E0+0.00001
def Seg (U l h:ℚ) := l≤E0 → E0≤h → Up U
theorem Seg.join {U l m h} (a:Seg U l m) (b:Seg U m h) : Seg U l h := fun i j => (le_total E0 m).elim (a i) (b · j)
set_option maxHeartbeats 2000000 in
theorem seg {v F b g f} (FI:Fish v F b) (hv:v 1=v 4+1) (G:Good g f 0 1) (U l m c:ℚ) (p h k:P)
 (H:0≤c ∧ 0≤F ∧ 0≤U ∧ Pos h ∧ Tri (WP · p) ∧ Tri fun t => [0,c*b] -. sm (2*mu) (g *. WP t p))
 (Hl:Tri (RP f p h k (c*F) (6283/1000*U-1+c*(10001/10000*l-1/100000)) l))
 (Hm:Tri (RP f p h k (c*F) (6283/1000*U-1+c*(10001/10000*m-1/100000)) m)) : Seg U l m := by
 intro el em a B e e0
 --> el : ↑l ≤ E0;  em : E0 ≤ ↑m;  a : ℝ;  B : Big a;  e : ℝ;  e0 : e > 0
 --> ⊢ ∃ u, particles.IsState u ∧ particles.energy u ≤ E0 + e ∧ mean (GG a) u ≤ ↑U
 obtain ⟨c0,F0,U0,h0,H1,H2⟩ := H
 --> c0 : 0 ≤ c;  F0 : 0 ≤ F;  U0 : 0 ≤ U;  h0 : Pos h;  H1 : Tri fun x => WP x p
 --> H2 : Tri fun t => [0, c * b] -. sm (2 * mu) (g *. WP t p)
 have w0 (r) (i:0<r) : 0≤q0 a r+ey p r := tri H1 B i (fun t => t/r+ey p r) (fun t => by ring) fun t q => by
  --> r : ℝ;  i : 0 < r;  t : ℚ;  q : 0 ≤ ev (WP t p) (Y r)  ⊢ 0 ≤ ↑t / r + ey p r
  rw [wp_ok i] at q
  --> q : 0 ≤ Y r * (↑t / r + ey p r)
  exact nonneg_of_mul_nonneg_right q (by unfold Y; positivity)
 have wg (r) (i:0<r) : 0≤c*b-2*mu*ey g r*(q0 a r+ey p r) := tri H2 B i (fun t => c*b-2*mu*ey g r*(t/r+ey p r)) (fun t => by ring) fun t q => by
  --> r : ℝ;  i : 0 < r;  t : ℚ;  q : 0 ≤ ev ([0, c * b] -. sm (2 * mu) (g *. WP t p)) (Y r)
  --> ⊢ 0 ≤ ↑c * ↑b - 2 * ↑mu * ey g r * (↑t / r + ey p r)
  refine nonneg_of_mul_nonneg_right (a:=Y r) (q.trans_eq ?_) (by unfold Y; positivity)
  --> ⊢ ev ([0, c * b] -. sm (2 * mu) (g *. WP t p)) (Y r) = Y r * (↑c * ↑b - 2 * ↑mu * ey g r * (↑t / r + ey p r))
  simp [wp_ok i,ev,ey]; /-> ⊢ Y r * (↑c * ↑b) - 2 * ↑mu * (ev g (Y r) * (Y r * (↑t / r + ev p (Y r)))) = Y r * (↑c * ↑b - 2 * ↑mu * ev g (Y r) * (↑t / r + ev p (Y r))) -/ ring
 have R {n E} (H:Tri (RP f p h k (c*F) n E)) (r) (i:0<r) := tri H B i (fun t => RR f p h k (c*F:ℚ) n E t r) (fun t => by unfold RR; ring) fun t q => rp_ok i q
 --> R : ∀ {n E : ℚ}, Tri (RP f p h k (c * F) n E) → ∀ (r : ℝ), 0 < r → 0 ≤ RR f p h k (↑(c * F)) (↑n) (↑E) (th a r) r
 have wr (r) (i:0<r) := affn (fun E => RR f p h k (c*F) (6283/1000*U-1+c*(10001/10000*E-1/100000)) E (th a r) r) (fun t => by unfold RR; ring) el em (by simpa using R Hl r i) (by simpa using R Hm r i)
 --> wr : ∀ (r : ℝ), 0 < r → 0 ≤ RR f p h k (↑c * ↑F) (6283 / 1000 * ↑U - 1 + ↑c * (10001 / 10000 * E0 - 1 / 100000)) E0 (th a r) r
 clear R Hl Hm H1 H2
 obtain ⟨w,K,L,W,ew⟩ : ∃ w K, LipschitzWith K w ∧ Wt w ∧ ∀ r, 0<r → w r=q0 a r+ey p r := by
  obtain ⟨w,K,L,C,e⟩ := ex_w B.1.le p
  --> e0 : e✝ > 0;  w : ℝ → ℝ;  K : NNReal;  L : LipschitzWith K w;  C : ∃ C, ∀ (r : ℝ), 0 ≤ r → |w r| ≤ C
  --> e : ∀ (r : ℝ), 0 < r → w r = q0 a r + ey p r
  have L' := lipschitzWith_one_norm.comp (L.comp (lipschitzWith_one_norm (E:=ℝ)))
  --> L' : LipschitzWith (1 * (K * 1)) (Norm.norm ∘ w ∘ Norm.norm)
  exact ⟨_,_,L',⟨L'.continuous.measurable,fun r => norm_nonneg _,C.imp fun C c r => c _ (norm_nonneg r)⟩,fun r i => by simp [abs_of_pos i,e r i,w0 r i]⟩
 have L' : LipschitzWith _ (om w) := L.comp (lipschitzWith_one_norm.comp ((LipschitzWith.eval (α:=fun _:Fin 5 => Space) 1).sub (LipschitzWith.eval 4)))
 --> L' : LipschitzWith (K * (1 * (1 + 1))) (om w)
 obtain ⟨C,hC⟩ := W.b
 --> C : ℝ;  hC : ∀ (r : ℝ), w r ≤ C
 obtain ⟨d,d0,S⟩ := stat L' (C^2) fun x => pow_le_pow_left₀ (W.p _) (hC _) 2
 --> d : ℝ;  d0 : d > 0
 --> S : ∀ (u : (Fin 5 → Space) → ℝ), particles.IsState u → particles.energy u ≤ E0 + d → ∫ (x : C5), ST (om w) u x ≤ 1e-6
 obtain ⟨u,s,eu,fi⟩ := FI (min e d) (lt_min e0 d0)
 --> u : (Fin 5 → Space) → ℝ;  s : particles.IsState u;  eu : particles.energy u ≤ E0 + min e d
 --> fi : (↑F * ∫ (x : C5), Dv v u x) + ↑b * ∫ (x : C5), Dv vK u x ≤ -1.0001 * E0 + 1e-5
 refine ⟨u,s,by linarith [min_le_left e d],?_⟩
 --> ⊢ mean (GG a) u ≤ ↑U
 replace S := S u s (by linarith [min_le_right e d])
 --> S : ∫ (x : C5), ST (om w) u x ≤ 1e-6
 have T := tst s
 --> T : Test u
 have sw := W.slow
 --> sw : Slow (om w)
 obtain ⟨s1,s2,r1⟩ := rad1 B.1.le p h
 --> s1 : Slow (rd (w1 a p));  s2 : Weight (rd (V1 a p h))
 --> r1 : ∀ (w : Space → ℝ), Slow w → (∀ (x : Space), x ≠ 0 → w x = q0 a ‖x‖ + ey p ‖x‖ ∧ 0 ≤ w x) → ∀ (u : Space → ℝ), Test u → 0 ≤ ∫ (x : Space), w x * gradSq u x + rd (w1 a p) x * u x * ∑ k, nn 0 k x * pd (unit k) u x - rd (V1 a p h) x * u x ^ 2
 have A1 := G w u W T fun r i _ => by simpa using And.intro (Y0 i) (Y1 i)
 --> A1 : NN fun x => om w x * (KK u x - ↑aJ * Dv vJ u x + py g x * Dv vK u x + (VV x + 1 / ‖x 1 - x 4‖ + py f x) * u x ^ 2)
 have j : vJ 1=vJ 4+1 := by decide +kernel
 have A2 : NN fun x => om w x*Dv vJ u x+rd (w1 a p) (x 1-x 4)*u x*(∑ k, nn 0 k (x 1-x 4)*dv vJ u k x)-rd (V1 a p h) (x 1-x 4)*u x^2 := by
  refine .sl (sl vJ 1 4 j) (by fun_prop) fun x => ?_
  --> x : C5
  --> ⊢ 0 ≤ ∫ (y : Space), om w ((sl vJ 1 4 j).put x y) * Dv vJ u ((sl vJ 1 4 j).put x y) + rd (w1 a p) ((sl vJ 1 4 j).put x y 1 - (sl vJ 1 4 j).put x y 4) * u ((sl vJ 1 4 j).put x y) * ∑ k, nn 0 k ((sl vJ 1 4 j).put x y 1 - (sl vJ 1 4 j).put x y 4) * dv vJ u k ((sl vJ 1 4 j).put x y) - rd (V1 a p h) ((sl vJ 1 4 j).put x y 1 - (sl vJ 1 4 j).put x y 4) * u ((sl vJ 1 4 j).put x y) ^ 2
  simp only [om,Dv,sl_get,sl_pd j T]
  --> ⊢ 0 ≤ ∫ (y : Space), w ‖y‖ * ∑ x_1, pd (unit x_1) (fun y => u ((sl vJ 1 4 j).put x y)) y ^ 2 + rd (w1 a p) y * u ((sl vJ 1 4 j).put x y) * ∑ x_1, nn 0 x_1 y * pd (unit x_1) (fun y => u ((sl vJ 1 4 j).put x y)) y - rd (V1 a p h) y * u ((sl vJ 1 4 j).put x y) ^ 2
  exact r1 (fun y => w ‖y‖) (.of_bounded (W.m.comp measurable_norm) C fun y => (abs_of_nonneg (W.p _)).trans_le (hC _)) (fun y n => ⟨ew _ (norm_pos_iff.2 n),W.p _⟩) _ (Slice.test _ T x)
 have A3 : NN fun x => Dv v u x-rd (V2 k) (x 1-x 4)*u x^2 := by
  refine .sl (sl v 1 4 hv) (by fun_prop) fun x => ?_
  --> x : C5
  --> ⊢ 0 ≤ ∫ (y : Space), Dv v u ((sl v 1 4 hv).put x y) - rd (V2 k) ((sl v 1 4 hv).put x y 1 - (sl v 1 4 hv).put x y 4) * u ((sl v 1 4 hv).put x y) ^ 2
  simp only [Dv,sl_get,sl_pd hv T]
  --> ⊢ 0 ≤ ∫ (y : Space), ∑ x_1, pd (unit x_1) (fun y => u ((sl v 1 4 hv).put x y)) y ^ 2 - rd (V2 k) y * u ((sl v 1 4 hv).put x y) ^ 2
  exact rad2 k (Slice.test _ T x)
 have sG : Slow (GG a) := .of_bounded (by unfold GG; fun_prop) (√(a/π)^3) fun x => by
  --> x : C5  ⊢ |GG a x| ≤ √(a / π) ^ 3
  rw [GG,abs_of_nonneg (by positivity)]
  --> ⊢ √(a / π) ^ 3 * rexp (-a * ‖x 1 - x 4‖ ^ 2) ≤ √(a / π) ^ 3
  exact mul_le_of_le_one_right (by positivity) (exp_le_one_iff.2 (mul_nonpos_of_nonpos_of_nonneg (by linarith [B.1]) (sq_nonneg _)))
 have M {F} (A:NN F) (c:ℝ) (p:0≤c) : NN fun x => c*F x := ⟨A.1.const_mul c,by rw [integral_const_mul]; exact mul_nonneg p A.2⟩
 have A := ((M A1 (2*mu) (by norm_num [mu])).add A2).add (M A3 (c*F) (by positivity))
 --> A : NN fun x => 2 * ↑mu * (om w x * (KK u x - ↑aJ * Dv vJ u x + py g x * Dv vK u x + (VV x + 1 / ‖x 1 - x 4‖ + py f x) * u x ^ 2)) + (om w x * Dv vJ u x + rd (w1 a p) (x 1 - x 4) * u x * ∑ k, nn 0 k (x 1 - x 4) * dv vJ u k x - rd (V1 a p h) (x 1 - x 4) * u x ^ 2) + ↑c * ↑F * (Dv v u x - rd (V2 k) (x 1 - x 4) * u x ^ 2)
 have i1 := (ST_i (.of_lipschitz L') T).const_mul (2*(mu:ℝ))
 --> i1 : Integrable (fun x => 2 * ↑mu * ST (om w) u x) volume
 have i2 : Integrable fun x => (c:ℝ)*(F*Dv v u x+b*Dv vK u x)+(6283/1000*U-1+c*(10001/10000*E0-1/100000))*u x^2-2*π*(GG a x*u x^2) := by fun_prop
 have I := A.2.trans (integral_mono_ae A.1 (i1.add i2) (by
  filter_upwards [ae_distinct] with x n
  --> x : C5;  n : ∀ (i j : Fin 5), i ≠ j → x i ≠ x j  ⊢ (long)
  replace n := sub_ne_zero.2 (n 1 4 (by decide))
  --> n : x 1 - x 4 ≠ 0  ⊢ (long)
  have i := norm_pos_iff.2 n
  --> i : 0 < ‖x 1 - x 4‖  ⊢ (long)
  have D : HasDerivAt w (w1 a p ‖x 1-x 4‖) ‖x 1-x 4‖ := ((q0_d a i).fun_add (ey_d p i)).congr_of_eventuallyEq ((lt_mem_nhds i).mono ew)
  have e1 : 2*mu*(∑ i, ∑ k, (im i:ℝ)*pd (unitOf i k) (om w) x*pd (unitOf i k) u x)=w1 a p ‖x 1-x 4‖*∑ k, nn 0 k (x 1-x 4)*dv vJ u k x := by
   simp [pd_om n D,dv,Fin.sum_univ_five,Fin.sum_univ_three,im,vJ,mu]; ring
  have e2 : (2*mu*aJ:ℝ)=1 := by exact_mod_cast (by decide +kernel : 2*mu*aJ=1)
  have e3 : 2*π*GG a x=a*ga a ‖x 1-x 4‖ := by
   rw [GG,ga,pow_succ,sq_sqrt (div_pos B.1 pi_pos).le]; /-> ⊢ 2 * π * (a / π * √(a / π) * rexp (-a * ‖x 1 - x 4‖ ^ 2)) = a * (2 * √(a / π) * rexp (-a * ‖x 1 - x 4‖ ^ 2)) -/ field_simp
  have e4 := mul_nonneg (wg _ i) (Dv0 vK u x)
  --> e4 : 0 ≤ (↑c * ↑b - 2 * ↑mu * ey g ‖x 1 - x 4‖ * (q0 a ‖x 1 - x 4‖ + ey p ‖x 1 - x 4‖)) * Dv vK u x
  --> ⊢ (long)
  have e5 := wr _ i
  --> e5 : 0 ≤ RR f p h k (↑c * ↑F) (6283 / 1000 * ↑U - 1 + ↑c * (10001 / 10000 * E0 - 1 / 100000)) E0 (th a ‖x 1 - x 4‖) ‖x 1 - x 4‖
  --> ⊢ (long)
  have e6 : 0≤ga a ‖x 1-x 4‖/‖x 1-x 4‖*ey h ‖x 1-x 4‖ := mul_nonneg (div_nonneg (ga0 _ _) i.le) (pos_ok h0 (Y0 i.le) (Y1 i.le))
  have e7 (p) : py p x=ey p ‖x 1-x 4‖ := rfl
  have e8 : om w x=_ := ew _ i
  --> e8 : om w x = q0 a ‖x 1 - x 4‖ + ey p ‖x 1 - x 4‖  ⊢ (long)
  simp only [Pi.add_apply,ST,e7,e8,rd,V1,w1,q1,q0,RR] at e1 e4 e5 ⊢
  --> e1 : … = ((ga a ‖x 1 - x 4‖ - th a ‖x 1 - x 4‖ / ‖x 1 - x 4‖) / ‖x 1 - x 4‖ + ey (dy p) ‖x 1 - x 4‖) * …
  --> e4 : 0 ≤ (↑c * ↑b - 2 * ↑mu * ey g ‖x 1 - x 4‖ * (th a ‖x 1 - x 4‖ / ‖x 1 - x 4‖ + ey p ‖x 1 - x 4‖)) * Dv vK u x
  --> e5 : 0 ≤ (ey (dy p) ‖x 1 - x 4‖ - th a ‖x 1 - x 4‖ / ‖x 1 - x 4‖ ^ 2) * ey h ‖x 1 - x 4‖ + (th a ‖x 1 - x 4‖ / ‖x 1 - x 4‖ + ey p ‖x 1 - x 4‖) * (V2 h ‖x 1 - x 4‖ - 2 * ↑mu * (1 / ‖x 1 - x 4‖ + ey f ‖x 1 - x 4‖ + E0)) - ey (dy (dy p)) ‖x 1 - x 4‖ / 2 - ey (dy p) ‖x 1 - x 4‖ / ‖x 1 - x 4‖ + ↑c * ↑F * V2 k ‖x 1 - x 4‖ + …
  --> ⊢ (long)
  linear_combination -u x*e1-(th a ‖x 1-x 4‖/‖x 1-x 4‖+ey p ‖x 1-x 4‖)*Dv vJ u x*e2+u x^2*e3+e4+u x^2*e5+u x^2*e6))
 --> I : 0 ≤ ∫ (x : C5), ((fun x => 2 * ↑mu * ST (om w) u x) + fun x => ↑c * (↑F * Dv v u x + ↑b * Dv vK u x) + (6283 / 1000 * ↑U - 1 + ↑c * (10001 / 10000 * E0 - 1 / 100000)) * u x ^ 2 - 2 * π * (GG a x * u x ^ 2)) x
 rw [integral_add' i1 i2] at I
 --> I : 0 ≤ (∫ (a : C5), 2 * ↑mu * ST (om w) u a) + ∫ (a_1 : C5), ↑c * (↑F * Dv v u a_1 + ↑b * Dv vK u a_1) + … * u a_1 ^ 2 - 2 * π * (GG a a_1 * u a_1 ^ 2)
 simp (disch:=fun_prop) only [integral_add,integral_sub,integral_const_mul,s.2.2.2] at I
 --> I : 0 ≤ (2 * ↑mu * ∫ (a : C5), ST (om w) u a) + (↑c * ((↑F * ∫ (a : C5), Dv v u a) + ↑b * ∫ (a : C5), Dv vK u a) + … * 1 - 2 * π * ∫ (a_1 : C5), GG a a_1 * u a_1 ^ 2)
 rify at c0 U0
 --> c0 : 0 ≤ ↑c;  U0 : 0 ≤ ↑U
 simp only [mu] at I; push_cast at I
 --> I : 0 ≤ (2 * (183615267 * 367048297 / (550663564 * 100000)) * ∫ (a : C5), ST (om w) u a) + …
 refine le_of_mul_le_mul_left ?_ pi_pos
 --> ⊢ π * mean (GG a) u ≤ π * ↑U
 unfold mean
 --> ⊢ π * ∫ (x : Fin 5 → Space), GG a x * u x ^ 2 ≤ π * ↑U
 linarith [mul_le_mul_of_nonneg_left fi c0,mul_le_mul_of_nonneg_left pi_gt_d4.le U0]
end Z
end
end

-- Module Da
section
namespace Z
set_option Elab.async false
theorem cd0 : Two (-1:ℚ) ((127/100):ℚ) ((0):ℚ) := twoQ _ _ _ (249/1000) [(0),(1/2)] [(599555073/1000000000),(112579883/1000000000),(16021829/500000000),(9773489/1000000000),(3092283/1000000000),(1043031/1000000000),(66383/250000000)] (by decide +kernel)
theorem cd1 : Two (-1:ℚ) ((1657/1000):ℚ) ((68609/200000000):ℚ) := twoQ _ _ _ (200310709/500000000) [(5554123/1000000000),(644889907/1000000000),(-1421279601/1000000000),(2009805937/1000000000),(-25966877/25000000)] [(378812379/500000000),(173439261/1000000000),(60480613/1000000000),(22676659/1000000000),(4491069/500000000),(3762461/1000000000),(1067271/1000000000)] (by decide +kernel)

-- Left out here: 39 repetitive declarations (cd2, cd3, cd4, …, cd40).
theorem ch0 : Two (1:ℚ) ((203/125):ℚ) ((2041553991/1000000000):ℚ) := twoQ _ _ _ (21762973/125000000) [(89222949/125000000),(-130544077/1000000000),(100456709/1000000000),(-26577661/500000000),(13401233/1000000000)] [(0),(-34809979/200000000),(0),(6170091/1000000000),(0),(-292061/1000000000),(0)] (by decide +kernel)

-- Left out here: 64 repetitive declarations (ch1, ch2, ch3, …, ch64).
theorem hh1 : HH (203/125) := hh0.step ch0 (by decide +kernel)

-- Left out here: 64 repetitive declarations (hh2, hh3, hh4, …, hh65).
theorem mol : Mol := hh65.all (by decide +kernel)
def gg0 : P := [(0),(1/4000),(0),(0),(1/100)]
def ff0 : P := [(544329118909/1000000000),(-236943012457/125000000),(47766305077883/1000000000),(-311438536133357/500000000),(21899588404671… (a table of numbers)
theorem ce0_0 : Good gg0 ff0 (0) (1/50) := cell mol _ _ _ _ (803481/50000000000) (0) (803481/50000000000) (0) (dip cd0 _ _ _ _ (by decide +kernel)) (dip cd0 _ _ _ _ (by decide +kernel)) (146384647/250000000000) (0) (0) (-581493/5000000) (996589/2500000) (-6013641/10000000) (59801/312500) (-360853/1250000) (-1642953/5000000) (by decide +kernel)
theorem ce0_1 : Good gg0 ff0 (1/50) (3/100) := …  -- left out, as it's much like another proof
theorem ce0_2 : Good gg0 ff0 (3/100) (1/25) := …  -- left out, as it's much like another proof
theorem ce0_3 : Good gg0 ff0 (1/25) (1/20) := …  -- left out, as it's much like another proof
theorem ce0_4 : Good gg0 ff0 (1/20) (3/50) := …  -- left out, as it's much like another proof
theorem ce0_5 : Good gg0 ff0 (3/50) (7/100) := …  -- left out, as it's much like another proof
theorem ce0_6 : Good gg0 ff0 (7/100) (2/25) := …  -- left out, as it's much like another proof
theorem ce0_7 : Good gg0 ff0 (2/25) (9/100) := …  -- left out, as it's much like another proof
theorem ce0_8 : Good gg0 ff0 (9/100) (1/10) := …  -- left out, as it's much like another proof
theorem ce0_9 : Good gg0 ff0 (1/10) (11/100) := …  -- left out, as it's much like another proof
theorem ce0_10 : Good gg0 ff0 (11/100) (3/25) := …  -- left out, as it's much like another proof
theorem ce0_11 : Good gg0 ff0 (3/25) (13/100) := cell mol _ _ _ _ (45089203/500000000000) (7641/5000) (45089203/500000000000) (7641/5000) (dip cd1 _ _ _ _ (by decide +kernel)) (dip cd1 _ _ _ _ (by decide +kernel)) (308802387/500000000000) (160363/5000000000) (-4539/1250000) (-227783/2000000) (1993179/5000000) (-3006821/5000000) (2321971/10000000) (-1751411/5000000) (-370647/2000000) (by decide +kernel)

-- Left out here: 145 repetitive declarations (ce0_12, ce0_13, ce0_14, …, ce0_156).
theorem ce0_157 : Good gg0 ff0 (4/5) (1) := cell mol _ _ _ _ (1157278881/500000000000) (270057/2500) (108737177/500000000000) (114967579/100000) (dipH _ _ _ _ (by decide +kernel)) (dipH _ _ _ _ (by decide +kernel)) (255003609/100000000000) (4295999/1000000000) (-68533/1000000) (-70869/1000000) (-685183/10000000) (-715477/10000000) (-2319/625000) (-3450213/10000000) (-681923/5000000) (by decide +kernel)
theorem good0 : Good gg0 ff0 0 1 := (((((((ce0_0.join ce0_1).join (ce0_2.join ce0_3)).join ((ce0_4.join ce0_5).join (ce0_6.join (ce0_7.join ce0_8)))).join (((ce0_9.join ce0_10).join (ce0_11.join (ce0_12.join ce0_13))).join ((ce0_14.join ce0_15).join (ce0_16.join (ce0_17.join ce0_18))))).join ((((ce0_19.join ce0_20).join (ce0_21.join (ce0_22.join ce0_23))).join ((ce0_24.join ce0_25).join (ce0_26.join (ce0_27.join ce0_28)))).join (((ce0_29.join ce0_30).join (ce0_31.join (ce0_32.join ce0_33))).join ((ce0_34.join ce0_35).join (ce0_36.join (ce0_37.join ce0_38)))))).join (((((ce0_39.join ce0_40).join (ce0_41.join (ce0_42.join ce0_43))).join ((ce0_44.join ce0_45).join (ce0_46.join (ce0_47.join ce0_48)))).join (((ce0_49.join ce0_50).join (ce0_51.join (ce0_52.join ce0_53))).join ((ce0_54.join ce0_55).join (ce0_56.join (ce0_57.join ce0_58))))).join ((((ce0_59.join ce0_60).join (ce0_61.join (ce0_62.join ce0_63))).join ((ce0_64.join ce0_65).join (ce0_66.join (ce0_67.join ce0_68)))).join (((ce0_69.join ce0_70).join (ce0_71.join (ce0_72.join ce0_73))).join ((ce0_74.join ce0_75).join (ce0_76.join (ce0_77.join ce0_78))))))).join ((((((ce0_79.join ce0_80).join (ce0_81.join ce0_82)).join ((ce0_83.join ce0_84).join (ce0_85.join (ce0_86.join ce0_87)))).join (((ce0_88.join ce0_89).join (ce0_90.join (ce0_91.join ce0_92))).join ((ce0_93.join ce0_94).join (ce0_95.join (ce0_96.join ce0_97))))).join ((((ce0_98.join ce0_99).join (ce0_100.join (ce0_101.join ce0_102))).join ((ce0_103.join ce0_104).join (ce0_105.join (ce0_106.join ce0_107)))).join (((ce0_108.join ce0_109).join (ce0_110.join (ce0_111.join ce0_112))).join ((ce0_113.join ce0_114).join (ce0_115.join (ce0_116.join ce0_117)))))).join (((((ce0_118.join ce0_119).join (ce0_120.join (ce0_121.join ce0_122))).join ((ce0_123.join ce0_124).join (ce0_125.join (ce0_126.join ce0_127)))).join (((ce0_128.join ce0_129).join (ce0_130.join (ce0_131.join ce0_132))).join ((ce0_133.join ce0_134).join (ce0_135.join (ce0_136.join ce0_137))))).join ((((ce0_138.join ce0_139).join (ce0_140.join (ce0_141.join ce0_142))).join ((ce0_143.join ce0_144).join (ce0_145.join (ce0_146.join ce0_147)))).join (((ce0_148.join ce0_149).join (ce0_150.join (ce0_151.join ce0_152))).join ((ce0_153.join ce0_154).join (ce0_155.join (ce0_156.join ce0_157))))))))
def gg1 : P := [(0),(0),(0),(0),(0)]

-- Left out here: 34 repetitive declarations (ff1, ce1_0, ce1_1, …, ce1_32).
theorem good1 : Good gg1 ff1 0 1 := (((((ce1_0.join ce1_1).join (ce1_2.join ce1_3)).join ((ce1_4.join ce1_5).join (ce1_6.join ce1_7))).join (((ce1_8.join ce1_9).join (ce1_10.join ce1_11)).join ((ce1_12.join ce1_13).join (ce1_14.join ce1_15)))).join ((((ce1_16.join ce1_17).join (ce1_18.join ce1_19)).join ((ce1_20.join ce1_21).join (ce1_22.join ce1_23))).join (((ce1_24.join ce1_25).join (ce1_26.join ce1_27)).join ((ce1_28.join ce1_29).join (ce1_30.join (ce1_31.join ce1_32))))))
end Z
end

-- Module Main
section
namespace Z
set_option Elab.async false
theorem fis : Fish ![(0),(1220157/2500000),(1338923/10000000),(1338923/10000000),(-1279843/2500000)] (97969/100000000) (556407/1000000000) := fish _ _ _ (by decide +kernel)
theorem seg2 {v F b g f} (FI:Fish v F b) (hv:v 1=v 4+1) (G:Good g f 0 1) (U l m c:ℚ) (p h k:P) (H:(0≤c ∧ 0≤F ∧ 0≤U ∧ Pos h ∧ Tri (WP · p) ∧ Tri fun t => [0,c*b] -. sm (2*mu) (g *. WP t p)) ∧ ∀ E∈[l,m], Tri (RP f p h k (c*F) (6283/1000*U-1+c*(10001/10000*E-1/100000)) E)) : Seg U l m := seg FI hv G U l m c p h k H.1 (H.2 l (by simp)) (H.2 m (by simp))
theorem sg0 : Seg 517000000 (-1019) (1) := seg2 fis (by decide +kernel) good0 _ _ _ (2948510981/1000) [(807445235229/200000000),(-1917724045879/50000000),(-100750951522717/250000000),(1975109616781269/250000000),(-3718855643494083/62500000),(8209981489178803/31250000),(-5854171825628139/7812500),(2803793135050854/1953125),(-3650825924744451/1953125),(3193969425663678/1953125),(-7199462663295369/7812500),(2363960604516341/7812500),(-5504266884584187/125000000)] [(489999115727/200000000),(-34709665765593/1000000000),(319856344590697/1000000000),(-90293447825557/250000000),(-3508740254454923/250000000),(4127889523863969/31250000),(-495947849539077/781250),(745301639217701/390625),(-7310802228533032/1953125),(9323563750649658/1953125),(-59435667485559/15625),(3352572360040163/1953125),(-2611796628584853/7812500)] [(960813750247/200000000),(-178078028046031/1000000000),(3339021666204941/1000000000),(-2028612485940653/62500000),(5919961382093317/31250000),(-5574720310668329/7812500),(3528942363030236/1953125),(-1226467885715853/390625),(7334353285045383/1953125),(-5934994464002264/1953125),(6205113122238189/3906250),(-3778587230887613/7812500),(8129381073018343/125000000)] (by decide +kernel)
theorem sg1 : Seg 517000000 (-1146) (-1019) := …  -- left out, as it's much like another proof
theorem sg2 : Seg 517000000 (-1268) (-1146) := seg2 fis (by decide +kernel) good0 _ _ _ (1105606101/500) [(6365259320713/1000000000),(-65178449461877/1000000000),(424576570537887/1000000000),(-48454666381373/12500000),(1628407563578709/50000000),(-2793805886725009/15625000),(4858881472362753/7812500),(-5493510215294201/3906250),(8210613329510977/3906250),(-4033900246197788/1953125),(5021569943683181/3906250),(-359539515210627/781250),(2258639236872227/31250000)] [(2447807454867/1000000000),(-17804520939171/500000000),(377816834445311/1000000000),(-1188068184041779/500000000),(7494967687435963/500000000),(-251102249317717/2500000),(3918640483863447/7812500),(-3194504461298493/1953125),(6721730362134562/1953125),(-9066238890236448/1953125),(1513440499639868/390625),(-3554393075780289/1953125),(1147859931975617/3125000)] [(-1614415701/1562500),(152475437385077/1000000000),(-887456473014451/250000000),(160232638027059/3906250),(-107497572697754/390625),(911083507742693/781250),(-6398765058894947/1953125),(12220202317071618/1953125),(-15960225468865002/1953125),(14048764472150732/1953125),(-7976151797265871/1953125),(2639487660122523/1953125),(-6192191751821719/31250000)] (by decide +kernel)
theorem sg3 : Seg 517000000 (-1310) (-1268) := …  -- left out, as it's much like another proof
theorem sg4 : Seg 517000000 (-1350) (-1310) := …  -- left out, as it's much like another proof
theorem sg5 : Seg 517000000 (-1389) (-1350) := …  -- left out, as it's much like another proof
theorem sg6 : Seg 517000000 (-1451) (-1389) := …  -- left out, as it's much like another proof
theorem sg7 : Seg 517000000 (-1511) (-1451) := …  -- left out, as it's much like another proof
theorem sg8 : Seg 517000000 (-1568) (-1511) := …  -- left out, as it's much like another proof
theorem sg9 : Seg 517000000 (-1623) (-1568) := …  -- left out, as it's much like another proof
theorem sg10 : Seg 517000000 (-1711) (-1623) := …  -- left out, as it's much like another proof
theorem sg11 : Seg 517000000 (-1795) (-1711) := …  -- left out, as it's much like another proof
theorem sg12 : Seg 517000000 (-1930) (-1795) := …  -- left out, as it's much like another proof
theorem sg13 : Seg 517000000 (-2146) (-1930) := …  -- left out, as it's much like another proof
theorem sg14 : Seg 517000000 (-2686) (-2146) := ((seg2 fis (by decide +kernel) good1 517000000 (-2686) (-2492) (17695823/250) [(387202072477/1000000000),(-12500000001/125000000),(311265599350993/1000000000),(-3857783961940703/1000000000),(5138318180292267/250000000),(-3290287850029761/62500000),(1675349175328973/62500000),(876362618198189/3906250),(-2780396869136553/3906250),(8192043874451187/7812500),(-6765854144397451/7812500),(6040080154409009/15625000),(-910658018604631/12500000)] … (the rest is mostly numbers)
theorem sg15 : Seg 517000000 (-7546) (-2686) := …  -- left out, as it's much like another proof
theorem sg16 : Seg 517000000 (-50000) (-7546) := …  -- left out, as it's much like another proof
theorem allseg : Seg 517000000 (-50000) 1 := ((((sg16.join sg15).join (sg14.join sg13)).join ((sg12.join sg11).join (sg10.join sg9))).join (((sg8.join sg7).join (sg6.join sg5)).join ((sg4.join sg3).join (sg2.join (sg1.join sg0)))))
end Z
theorem main : Facts → Claim (0) ∧ ¬Claim (517000000.01) := by
 intro _
 --> a✝ : Facts
 have h := (Z.allseg (by simpa using Z.Er.1) (by simpa using Z.Er.2)).fin
 --> h : 0 ≤ quantity ∧ quantity ≤ ↑517000000
 push_cast at h
 --> h : 0 ≤ quantity ∧ quantity ≤ 517000000
 exact ⟨h.1,by unfold Claim; /-> ⊢ ¬517000000.01 ≤ quantity -/ linarith [h.2]⟩
end
```
